# CHBLi₂ on a surface: bounds proved in Lean

## Problem

I want rigorous lower and upper bounds on the lowest energy of the cluster CHBLi₂ on a surface, in hartree. A dielectric fills the half-space z ≤ 0, where the wave function vanishes, and the lowest nucleus is at z = 2.5 bohr. Each charge q has an instantaneous mirror image of charge −0.4q, and the energy includes half of the Coulomb energy between all the charges and all the images. Otherwise the Hamiltonian is the nonrelativistic Coulomb one, with fixed point nuclei, and the energy includes their repulsion. The Lean file below gives their positions in bohr.

## Result

The exact value is between -82.5932 and -77.96095. The bounds differ by 5.6% of the size of the lower one.

## The claim in Lean 4

```lean
import Mathlib

open MeasureTheory

abbrev Space := EuclideanSpace ℝ (Fin 3)

/-- `N` quantum particles: their masses, their potential energy, and a condition on their wave function. -/
structure Particles (N : ℕ) where
  mass : Fin N → ℝ
  potential : (Fin N → Space) → ℝ
  Allowed : ((Fin N → Space) → ℝ) → Prop

def Particles.IsState {N : ℕ} (S : Particles N) (ψ : (Fin N → Space) → ℝ) : Prop :=
  ContDiff ℝ (⊤ : ℕ∞) ψ ∧ HasCompactSupport ψ ∧ S.Allowed ψ ∧ ∫ x, ψ x ^ 2 = 1

noncomputable def kinetic {N : ℕ} (mass : Fin N → ℝ) (ψ : (Fin N → Space) → ℝ)
    (x : Fin N → Space) : ℝ :=
  ∑ i, ∑ k, fderiv ℝ ψ x (Pi.single i (EuclideanSpace.single k 1)) ^ 2 / (2 * mass i)

noncomputable def Particles.energy {N : ℕ} (S : Particles N) (ψ : (Fin N → Space) → ℝ) : ℝ :=
  ∫ x, (kinetic S.mass ψ x + S.potential x * ψ x ^ 2)

noncomputable def Particles.groundEnergy {N : ℕ} (S : Particles N) : ℝ :=
  sInf (S.energy '' {ψ | S.IsState ψ})

/-- The Pauli principle for electrons, of which the first `up` have spin up and the rest spin down. -/
def Pauli {N : ℕ} (up : ℕ) (ψ : (Fin N → Space) → ℝ) : Prop :=
  ∀ i j : Fin N, i ≠ j → (i.val < up ↔ j.val < up) → ∀ x, ψ (x ∘ Equiv.swap i j) = -ψ x

/-- The Coulomb energy of electrons at `x`, among nuclei given as (charge, position). -/
noncomputable def coulomb {N : ℕ} (nuclei : List (ℝ × Space)) (x : Fin N → Space) : ℝ :=
  ∑ i, ((∑ j ∈ Finset.Iio i, 1 / ‖x i - x j‖) - (nuclei.map fun n => n.1 / ‖x i - n.2‖).sum)

/-- The Coulomb repulsion of the nuclei, with each pair counted once. -/
noncomputable def nuclearRepulsion : List (ℝ × Space) → ℝ
  | [] => 0
  | n :: rest => (rest.map fun m => n.1 * m.1 / ‖n.2 - m.2‖).sum + nuclearRepulsion rest

/-- `N` electrons, `up` of them with spin up, among fixed nuclei. -/
noncomputable def molecule (N up : ℕ) (nuclei : List (ℝ × Space)) : Particles N where
  mass _ := 1
  potential x := coulomb nuclei x + nuclearRepulsion nuclei
  Allowed := Pauli up

/-- The same particles, with a further condition on their wave function. -/
def Particles.restrict {N : ℕ} (S : Particles N) (P : ((Fin N → Space) → ℝ) → Prop) : Particles N :=
  { S with Allowed := fun ψ => S.Allowed ψ ∧ P ψ }

/-- The same particles, with `V` added to their potential energy. -/
def Particles.perturb {N : ℕ} (S : Particles N) (V : (Fin N → Space) → ℝ) : Particles N :=
  { S with potential := fun x => S.potential x + V x }

/-- The energy levels, by the min-max principle. They are counted from 0, with multiplicity. -/
noncomputable def Particles.level {N : ℕ} (S : Particles N) (k : ℕ) : ℝ :=
  sInf {E | ∃ ψ : Fin (k + 1) → (Fin N → Space) → ℝ, ∀ c : Fin (k + 1) → ℝ, ∑ a, c a ^ 2 = 1 →
    S.IsState (∑ a, c a • ψ a) ∧ S.energy (∑ a, c a • ψ a) ≤ E}

noncomputable def mean {N : ℕ} (f ψ : (Fin N → Space) → ℝ) : ℝ :=
  ∫ x, f x * ψ x ^ 2

/-- The value of `A` in the ground state, or its least value if there are several: the lower limit of
`A ψ` as the energy of `ψ` tends to the lowest. -/
noncomputable def Particles.groundValue {N : ℕ} (S : Particles N) (A : ((Fin N → Space) → ℝ) → ℝ) : ℝ :=
  sSup {a | ∃ ε > 0, ∀ ψ, S.IsState ψ → S.energy ψ ≤ S.groundEnergy + ε → a ≤ A ψ}

/-- The same particles, kept inside `region` by a hard wall. -/
def Particles.confine {N : ℕ} (S : Particles N) (region : Set Space) : Particles N :=
  S.restrict fun ψ => ∀ x, ψ x ≠ 0 → ∀ i, x i ∈ region

/-- The energy of the nuclei, and of electrons at `x`, with their images in a conductor that fills z ≤ 0. -/
noncomputable def imageEnergy {N : ℕ} (nuclei : List (ℝ × Space)) (x : Fin N → Space) : ℝ :=
  let charges : List (ℝ × Space) := nuclei ++ List.ofFn fun i => (-1, x i)
  (charges.map fun a =>
    (charges.map fun b => a.1 * -b.1 / ‖a.2 - !₂[b.2 0, b.2 1, -b.2 2]‖).sum).sum / 2

/-- `molecule` above a surface that its electrons can't enter. The images are `κ` times a conductor's. -/
noncomputable def aboveSurface (κ : ℝ) (N up : ℕ) (nuclei : List (ℝ × Space)) : Particles N :=
  ((molecule N up nuclei).perturb fun x => κ * imageEnergy nuclei x).confine {r | 0 < r 2}

noncomputable def nuclei : List (ℝ × Space) :=
  [(6, !₂[0.767, 0, 5.95]), (5, !₂[-1.811, 0, 5.95]), (3, !₂[1.42, 0, 2.5]),
   (3, !₂[1.42, 0, 9.4]), (1, !₂[-4.062, 0, 5.95])]

noncomputable def quantity : ℝ :=
  (aboveSurface 0.4 18 9 nuclei).groundEnergy

def Claim (bound : ℝ) : Prop :=
  bound ≤ quantity
```

## Numerical facts

These assertions were checked in ball arithmetic. The proof assumes them, as the proposition `Facts` about exact real numbers, with their definitions in the namespace `Numerics`. A body of `...` stands for an array in the certificate.

```python
# Left out here: 88 repetitive lines, which define qm_gauss_derivative, qm_gauss_coefficient, qm_boys_down, qm_hermite_coulomb, qm_expansion, qm_product, qm_overlap, qm_slopes, qm_triple, qm_cell, qm_below_gaussian, qm_below_shell and more.

def hk(s:Real,r:Real)->Real:
    p=pi*s
    return exp(-r/s)/(p*sqrt(p))
def Ph(s:Real,d:Real)->Real:
    return erf(d/sqrt(s))/2
def Ps(s:Real,d:Real)->Real:
    return abs(d)/2 if s==0 else d*Ph(s,d)+s/2*(exp(-d**2/s)/sqrt(pi*s))

def nK()->Nat: ...
def wl(k:Nat)->Real: ...
def wc(k:Nat)->Real: ...
def wle(k:Nat)->Real: ...
def wo(k:Nat)->Nat: ...
def kap()->Real: ...
def eta()->Real: ...
def NZ(a:Nat)->Real:
    return real(6) if a==0 else real(5) if a==1 else real(3) if a==2 else real(3) if a==3 else real(1)
def NX(a:Nat,k:Nat)->Real:
    return (0.767 if a==0 else -1.811 if a==1 else 1.42 if a==2 else 1.42 if a==3 else -4.062) if k==0 else real(0) if k==1 else (5.95 if a==0 else 5.95 if a==1 else 2.5 if a==2 else 9.4 if a==3 else 5.95)
def CX(c:Nat,k:Nat)->Real:
    return NX(c,k) if c<5 else -NX(c-5,k) if k==2 else NX(c-5,k)
@table(nK(),3)
def WX(k:Nat,d:Nat)->Real:
    return CX(wo(k),d)
@table(nK())
def WS(k:Nat)->Real:
    return exp(wl(k))
@table(nK())
def we(k:Nat)->Real:
    return exp(wle(k))
def nC()->Nat: ...
def nN()->Nat: ...
def cx(i:Nat)->Real: ...
def nlo(i:Nat,k:Nat)->Nat: ...
def nhi(i:Nat,k:Nat)->Nat: ...
def nkd(i:Nat)->Nat: ...
def nL(i:Nat)->Nat: ...
def nR(i:Nat)->Nat: ...
def nc0(i:Nat)->Nat: ...
def nc1(i:Nat)->Nat: ...
def cnode(j:Nat)->Nat: ...
def cd(j:Nat)->Real: ...
def nU(i:Nat)->Real: ...
def lo(i:Nat,k:Nat)->Real:
    return cx(nlo(i,k))
def hi(i:Nat,k:Nat)->Real:
    return cx(nhi(i,k))
def near(a:Real,b:Real,p:Real)->Real:
    return max(max(a-p,p-b),0)**2
def far(a:Real,b:Real,p:Real)->Real:
    return max(b-p,p-a)**2
def nom(i:Nat)->Real:
    return eta()/2-0.1*exp(-1.44*near(lo(i,2),hi(i,2),0))
assert 0<kap() and 0.2<eta() and eta()<0.9
assert all(all(lo(i,k)<hi(i,k) for k in range(3)) for i in range(nN()+1))
assert all(3<=nkd(i) or (nL(i)<i and nR(i)<i and nc0(nL(i))==nc0(i) and nc1(nL(i))==nc0(nR(i)) and nc1(nR(i))==nc1(i) and all(nlo(nL(i),k)==nlo(i,k) and nhi(nR(i),k)==nhi(i,k) and ((k==nkd(i) and nhi(nL(i),k)==nlo(nR(i),k)) or (k!=nkd(i) and nhi(nL(i),k)==nhi(i,k) and nlo(nR(i),k)==nlo(i,k))) for k in range(3))) for i in range(nN()+1))
assert all(nkd(i)<3 or sum(max((we(k)-wc(k))*hk(WS(k),sum(near(lo(i,d),hi(i,d),WX(k,d)) for d in range(3))),(we(k)-wc(k))*hk(WS(k),sum(far(lo(i,d),hi(i,d),WX(k,d)) for d in range(3)))) for k in range(nK()))-eta()*kap()<=nU(i) for i in range(nN()+1))
assert all(nkd(i)<3 or (nU(i)<=0 and nc1(i)==nc0(i)) or (nc1(i)==nc0(i)+1 and cnode(nc0(i))==i and nU(i)/prod(hi(i,k)-lo(i,k) for k in range(3))<=cd(nc0(i)) and all(nU(i)/nom(i)<=(pi/(hi(i,k)-lo(i,k)))**2 for k in range(3))) for i in range(nN()+1))
assert nc0(nN())==0 and nc1(nN())==nC() and sum(abs(we(k)-wc(k))*hk(WS(k),10000) for k in range(nK()))<=eta()*kap() and all(lo(nN(),d)+100<=WX(k,d) and WX(k,d)+100<=hi(nN(),d) for k in range(nK()) for d in range(3))
assert all(cnode(j)<nN()+1 for j in range(nC()))
def dd3(s:Real,t:Real,A:Real,B:Real,b:Real,i:Nat)->Real:
    return qm_triple(1/s,A,i,1/t,B,i,b,0,0)

def rq(a:Nat,j:Nat)->Real: ...
def rl(j:Nat)->Real: ...
def cst(c:Nat)->Real: ...
def eps(c:Nat)->Real: ...
def wf(c:Nat)->Nat: ...
def wn(c:Nat)->Nat: ...
def msh(i:Nat)->Real: ...
def bt(b:Nat)->Real: ...
def bc(b:Nat)->Real: ...
def sf(m:Real,r:Real)->Real:
    return 2*m/sqrt(pi)*boys(0,m**2*r) if r<0.000000001 else erf(m*sqrt(r))/sqrt(r)
def sg(c:Nat)->Real:
    return 1 if c<5 else -0.4
def PR(c:Nat,r:Real,R:Real,k:Nat)->Real:
    return qm_below_poles(eps(c),-sg(c)*NZ(c%5),3,r,R,k)+sum(qm_below_soft(sg(c)*rq(c%5,j),1/sqrt(25/18+exp(rl(j))),3,r,R,k) for j in range(3))+sum(qm_below_gaussian(-(wc(wf(c)+i)*hk(WS(wf(c)+i),0)),1/WS(wf(c)+i),3,r,R,k) for i in range(wn(c)))
def PB(r:Real,R:Real,k:Nat)->Real:
    return qm_below_poles(0,1,3,r,R,k)+qm_below_soft(-1,0.6,3,r,R,k)+sum(qm_below_gaussian(-bc(b),bt(b),3,r,R,k) for b in range(4))
assert msh(0)==0 and msh(8000)==0 and wf(0)==0 and wf(10)==nK() and sum(eps(c) for c in range(10))<=0.0000125
assert all(0<eps(c) and wf(c+1)==wf(c)+wn(c) and all(wo(wf(c)+i)==c for i in range(wn(c))) for c in range(10))
assert all(cst(c)<=PR(c,msh(i),msh(i+1),0)+sum(min(0,PR(c,msh(i),msh(i+1),k+1)) for k in range(3)) for c in range(10) for i in range(8000))
assert all(0<bt(b) and 0<bc(b) for b in range(4))
assert all(-0.000021<=PB(msh(i),msh(i+1),0)+sum(min(0,PB(msh(i),msh(i+1),k+1)) for k in range(3)) for i in range(8000))
dlt=0.000021+0.4*(1/4-sf(0.6,real(4)**2))
Enuc=sum(NZ(a)*NZ(b)/sqrt(sum((NX(a,k)-NX(b,k))**2 for k in range(3))) for a in range(5) for b in range(a))
def KQ(a:Nat,b:Nat,m:Real)->Real:
    return sf(m,sum((NX(a,k)-NX(b,k))**2 for k in range(3)))-0.4*sf(m,sum((NX(a,k)-CX(5+b,k))**2 for k in range(3)))
Erf=sum(rq(a,i)*KQ(a,b,1/sqrt(exp(rl(i))+exp(rl(j))))*rq(b,j) for a in range(5) for i in range(3) for b in range(5) for j in range(3))
Eimg=sum(NZ(a)*(1/sqrt(sum((NX(a,k)-CX(5+b,k))**2 for k in range(3))))*NZ(b) for a in range(5) for b in range(5))
C0=Enuc-0.2*Eimg-Erf/2-9*(2*0.6/sqrt(pi))+18*sum(cst(c) for c in range(10))-153*dlt

def nZ()->Nat: ...
def nT()->Nat: ...
def zo(z:Nat)->Nat: ...
def zr(z:Nat)->Nat: ...
def own(k:Nat)->Nat: ...
def zb(z:Nat)->Nat: ...
def zi(z:Nat,k:Nat)->Nat: ...
def zinv(b:Nat,i:Nat,j:Nat,k:Nat)->Nat: ...
def nG()->Nat: ...
def gx(b:Nat,k:Nat,i:Nat)->Real: ...
def gw(b:Nat,k:Nat,i:Nat)->Real: ...
def eo(z:Nat)->Nat: ...
def en(z:Nat)->Nat: ...
def ez(i:Nat)->Nat: ...
def ele(i:Nat)->Real: ...
def EX(i:Nat,k:Nat)->Real: ...
def mc(k:Nat,i:Nat)->Real: ...
def zX(z:Nat,k:Nat)->Real:
    return gx(zb(z),k,zi(z,k))
def zS(z:Nat)->Real:
    return 1/(bt(zb(z)) if zb(z)<4 else 1)
def zA(z:Nat)->Real:
    return sqrt(sqrt(bc(zb(z))*prod(gw(zb(z),k,zi(z,k)) for k in range(3))))/hk(zS(z),0)
def gsum(b:Nat,k:Nat,x:Real)->Real:
    return sum(gw(b,k,i)*exp(-(4*bt(b))*(x-gx(b,k,i))**2) for i in range(nG()))
def EG(z:Nat,k:Nat,l:Nat)->Real:
    return sum(mc(k,i)*sum(mc(l,j)*hk(exp(ele(eo(z)+i))+exp(ele(eo(z)+j)),sum((EX(eo(z)+i,d)-EX(eo(z)+j,d))**2 for d in range(3))) for j in range(en(z))) for i in range(en(z)))
assert zo(0)==0 and zo(nZ())==nT() and all(zo(z+1)==zo(z)+zr(z) and zo(z)+zr(z)<=nT() and all(own(zo(z)+a)==z for a in range(zr(z))) for z in range(nZ()))
assert all(ez(eo(own(k))+i)==own(k) for k in range(nT()) for i in range(en(own(k))))
assert all(zb(z)<4 and zi(z,0)<nG() and zi(z,1)<nG() and zi(z,2)<nG() and zinv(zb(z),zi(z,0),zi(z,1),zi(z,2))==z for z in range(nZ()))
assert all(0<=gw(b,k,i) and -20<=gx(b,k,i) and gx(b,k,i)<=30 for b in range(4) for k in range(3) for i in range(nG()))
assert all(exp(4*bt(b)*0.002**2/4)*gsum(b,k,-20+i*0.002)<=(0.6 if k==2 and i<=11000 else 1) for b in range(4) for k in range(3) for i in range(25001))
assert all(sum(abs(EG(z,zo(z)+a,zo(z)+b)) for b in range(zr(z)))<=1 for z in range(nZ()) for a in range(zr(z)))

def nP()->Nat: ...
def nF()->Nat: ...
def nE()->Nat: ...
def mA()->Nat: ...
def nQ()->Nat: ...
def nX()->Nat: ...
def ax(i:Nat)->Nat: ...
def qs(j:Nat)->Real: ...
def qc(j:Nat)->Real: ...
def ym(i:Nat)->Real: ...
def bl(p:Nat)->Real: ...
def BX(p:Nat,k:Nat)->Real: ...
def rho(p:Nat)->Real: ...
def fo(k:Nat)->Nat: ...
def fn(k:Nat)->Nat: ...
def fk(i:Nat)->Nat: ...
def fb(i:Nat)->Nat: ...
def FT(i:Nat,a:Nat)->Real: ...
def AC(i:Nat,p:Nat)->Real: ...
def KK(a:Nat,b:Nat)->Real: ...
def gq(y:Real)->Real:
    return sum(qc(j)*exp(-qs(j)*y) for j in range(nQ()))
assert all(0<=qs(j) and 0<=qc(j) for j in range(nQ())) and 0<nQ() and qs(0)==0 and ym(0)==0 and 1<=(2*ym(20000)+kap())*qc(0)
assert all(0<=ym(i) and 0<=gq(ym(i)) and all(1<=(2*ym(i+e)+kap())*sum(qc(j)*(exp(-qs(j)*ym(i))*(1-qs(j)*(ym(i+e)-ym(i)))) for j in range(nQ())) for e in range(2)) for i in range(20000))
assert fo(0)==0 and fo(nK())==nF() and all(fo(k+1)==fo(k)+fn(k) and all(fk(fo(k)+i)==k for i in range(fn(k))) for k in range(nK()))
assert all(ax(nlo(cnode(j),k))==k and ax(nhi(cnode(j),k))==k for j in range(nC()) for k in range(3))
@table(nP())
def BS(p:Nat)->Real:
    return exp(bl(p))
def ms(s:Real,t:Real)->Real:
    return s*t/(s+t)
def mx(s:Real,t:Real,x:Real,y:Real)->Real:
    return (t*x+s*y)/(s+t)
nPP=nP()+(nF()+nE())
@table(nPP)
def PS(p:Nat)->Real:
    i=p-nP()
    j=i-nF()
    return BS(p) if p<nP() else ms(WS(fk(i)),BS(fb(i))) if i<nF() else ms(zS(ez(j)),exp(ele(j)))
@table(nPP,3)
def PX(p:Nat,k:Nat)->Real:
    i=p-nP()
    j=i-nF()
    return BX(p,k) if p<nP() else mx(WS(fk(i)),BS(fb(i)),WX(fk(i),k),BX(fb(i),k)) if i<nF() else mx(zS(ez(j)),exp(ele(j)),zX(ez(j),k),EX(j,k))
@table(nPP,nQ(),nX())
def ER(p:Nat,j:Nat,i:Nat)->Real:
    return Ph(PS(p)+qs(j),cx(i)-PX(p,ax(i)))
@table(nQ(),nX(),nX())
def EC(j:Nat,a:Nat,b:Nat)->Real:
    return Ps(qs(j),cx(a)-cx(b))
def Gcc(a:Nat,b:Nat)->Real:
    return sum(qc(j)*prod(EC(j,nhi(a,k),nlo(b,k))-EC(j,nhi(a,k),nhi(b,k))-(EC(j,nlo(a,k),nlo(b,k))-EC(j,nlo(a,k),nhi(b,k))) for k in range(3)) for j in range(nQ()))
def Hcp(a:Nat,p:Nat,j:Nat)->Real:
    return prod(ER(p,j,nhi(a,k))-ER(p,j,nlo(a,k)) for k in range(3))
def Dpp(p:Nat,q:Nat)->Real:
    return sum((PX(p,k)-PX(q,k))**2 for k in range(3))
@table(nQ())
def qd(j:Nat)->Real:
    return qc(j)/(pi*sqrt(pi))
def gt(j:Nat,s:Real,r:Real)->Real:
    return qd(j)*exp(r/s)/(s*sqrt(s))
def Gpp(p:Nat,q:Nat)->Real:
    r=-Dpp(p,q)
    s=PS(p)+PS(q)
    return sum(gt(j,s+qs(j),r) for j in range(nQ()))
def GA0(a:Nat,b:Nat)->Real:
    return 0 if b<a else Gcc(cnode(a),cnode(b)) if b<nC() else sum(qc(j)*Hcp(cnode(a),b-nC(),j) for j in range(nQ())) if a<nC() else Gpp(a-nC(),b-nC())
nA=nC()+nPP
@table(nA//2+1,nA+1)
def GAt(a:Nat,b:Nat)->Real:
    return GA0(a,a+b) if a+b<nA else GA0(nA-1-a,b-1)
def GA1(a:Nat,b:Nat)->Real:
    return GA0(a,b) if nA<=b else GAt(a,b-a) if a<=nA//2 else GAt(nA-1-a,b+1)
def GA(a:Nat,b:Nat)->Real:
    return GA1(a,b) if a<=b else GA1(b,a)
def SA(a:Nat,p:Nat)->Real:
    return Hcp(cnode(a),p,0) if a<nC() else hk(PS(a-nC())+PS(p),Dpp(a-nC(),p))
@table(nA,nP())
def SAt(a:Nat,p:Nat)->Real:
    return rho(p)*SA(a,p)
@table(nP(),nP())
def BO(p:Nat,q:Nat)->Real:
    return hk(BS(p)+BS(q),sum((BX(p,k)-BX(q,k))**2 for k in range(3)))
@table(mA(),mA())
def AW(i:Nat,j:Nat)->Real:
    return sum(AC(j,p)*sum(BO(p,q)*AC(i,q) for q in range(nP())) for p in range(nP()))-sum(AW(k,j)*AW(k,i)/AW(k,k) for k in range(i))
@table(mA(),nP())
def AV(i:Nat,p:Nat)->Real:
    return (AC(i,p)-sum(AW(k,i)/sqrt(AW(k,k))*AV(k,p) for k in range(i)))/sqrt(AW(i,i))
assert all(0<AW(i,i) for i in range(mA()))
n1=mA()+nC()
nD=nT()+n1
@table(nE())
def MK(j:Nat)->Real:
    return zA(ez(j))*hk(zS(ez(j))+exp(ele(j)),sum((zX(ez(j),k)-EX(j,k))**2 for k in range(3)))
@table(nT(),12)
def mcf(j:Nat,i:Nat)->Real:
    return mc(j,i)*MK(eo(own(j))+i) if i<en(own(j)) else 0
def vst(j:Nat)->Nat:
    return nC()+(nP()+(nF()+eo(own(j)))) if j<nT() else nC() if j-nT()<mA() else j-nT()-mA()
def vln(j:Nat)->Nat:
    return en(own(j)) if j<nT() else nP() if j-nT()<mA() else 1
def vcf(j:Nat,i:Nat)->Real:
    return mcf(j,i) if j<nT() else AV(j-nT(),i) if j-nT()<mA() else 1
@table(nP(),nF())
def VC(a:Nat,i:Nat)->Real:
    return -wc(fk(i))*FT(i,a)*hk(WS(fk(i))+BS(fb(i)),sum((WX(fk(i),k)-BX(fb(i),k))**2 for k in range(3)))
@table(nD,nD)
def GGu(j:Nat,l:Nat)->Real:
    return 0 if j<l else sum(vcf(j,i)*sum(vcf(l,e)*GA(vst(j)+i,vst(l)+e) for e in range(vln(l))) for i in range(vln(j)))
@table(nD,nD)
def GGt(j:Nat,l:Nat)->Real:
    return GGu(l,j) if j<l else GGu(j,l)
@table(nA,nP())
def GAV(j:Nat,a:Nat)->Real:
    return sum((0 if VC(a,i)==0 else VC(a,i)*GA(j,nC()+(nP()+i))) for i in range(nF()))
@table(nD,nP())
def GXV(j:Nat,a:Nat)->Real:
    return sum(vcf(j,i)*GAV(vst(j)+i,a) for i in range(vln(j)))
@table(nD,nP())
def SV(j:Nat,a:Nat)->Real:
    return sum(vcf(j,i)*SAt(vst(j)+i,a) for i in range(vln(j)))
def d1(i:Nat)->Real:
    return 0 if i<mA() else cd(i-mA())
@table(nP(),n1)
def YY(a:Nat,i:Nat)->Real:
    return (1 if a+mA()==nP()+i else 0)-d1(i)*SV(nT()+i,a)
@table(nD,nP())
def GE1(j:Nat,a:Nat)->Real:
    return sum(YY(a,i)*GGt(j,nT()+i) for i in range(n1))+GXV(j,a)
def EE(a:Nat,b:Nat)->Real:
    return sum(YY(a,i)*GE1(nT()+i,b) for i in range(n1))+(sum(YY(b,i)*GXV(nT()+i,a) for i in range(n1))+sum(VC(a,i)*GAV(nC()+(nP()+i),b) for i in range(nF())))
def SE(a:Nat,b:Nat)->Real:
    return sum(YY(a,i)*SV(nT()+i,b) for i in range(n1))+sum(VC(a,i)*SAt(nC()+(nP()+i),b) for i in range(nF()))
@table(nK(),nP(),nP())
def W3(k:Nat,p:Nat,q:Nat)->Real:
    return BO(p,q)*hk(WS(k)+ms(BS(p),BS(q)),sum((WX(k,d)-mx(BS(p),BS(q),BX(p,d),BX(q,d)))**2 for d in range(3)))
@table(nP(),nF())
def XT(b:Nat,i:Nat)->Real:
    return sum(FT(fo(fk(i))+e,b)*W3(fk(i),fb(i),fb(fo(fk(i))+e)) for e in range(fn(fk(i))))
def WF(k:Nat,a:Nat,b:Nat)->Real:
    g=wc(k)**2/we(k)
    return (g-wc(k))*(rho(a)*(rho(b)*W3(k,a,b)))+2*(wc(k)-g)*(rho(b)*sum(FT(fo(k)+i,a)*W3(k,b,fb(fo(k)+i)) for i in range(fn(k))))+g*sum(FT(fo(k)+i,a)*XT(b,fo(k)+i) for i in range(fn(k)))
def TD(b:Real,d:Nat,p:Nat,q:Nat)->Real:
    return rho(p)*rho(q)*(4/(BS(p)*BS(q))*hk(BS(p),0)*hk(BS(q),0)*prod(dd3(BS(p),BS(q),BX(p,k),BX(q,k),b if k==2 else 0,1 if k==d else 0) for k in range(3)))
tht=0.9999-eta()
@table(nP(),nP())
def WW(a:Nat,b:Nat)->Real:
    return (eta()+eta()**2/tht)*(0.5*sum(TD(0,d,a,b) for d in range(3))+kap()*(rho(a)*(rho(b)*BO(a,b))))+0.5*TD(1.44,2,a,b)+sum(WF(k,a,b) for k in range(nK()))+sum(d1(i)*(SV(nT()+i,a)*SV(nT()+i,b)) for i in range(n1))+1/tht*EE(a,b)-2*eta()/tht*SE(a,b)
def dv(j:Nat)->Real:
    return 1 if j<nT() else d1(j-nT())
@table(nD,nP())
def ZZ(j:Nat,a:Nat)->Real:
    return (0 if j<nT() else YY(a,j-nT())+d1(j-nT())*SV(j,a))+eta()/tht*(dv(j)*SV(j,a))-1/tht*(dv(j)*GE1(j,a))
@table(nD,nP())
def ZK(j:Nat,a:Nat)->Real:
    return sum(KK(a,b)*ZZ(j,b) for b in range(nP()))
@table(nP(),nP())
def WK(b:Nat,i:Nat)->Real:
    return sum(KK(b,j)*WW(i,j) for j in range(nP()))
assert psd(nP(),lambda a,b:(real(1) if a==b else 0)-sum(KK(a,i)*WK(b,i) for i in range(nP())))
def A1(i:Nat,j:Nat)->Real:
    return ((0 if i<nT() else d1(i-nT())) if i==j else 0)-1/tht*(dv(i)*dv(j)*GGt(i,j))+sum(ZK(i,a)*ZK(j,a) for a in range(nP()))

def mV()->Nat: ...
def nY()->Nat: ...
def RY(k:Nat,a:Nat)->Real: ...
def RS(k:Nat)->Nat: ...
def ral()->Real: ...
def rep()->Real: ...
def b1()->Real: ...
def b2()->Real: ...
def nu()->Real: ...
def ww(k:Nat,i:Nat)->Real: ...
def vd(k:Nat,i:Nat)->Real: ...
def yy(k:Nat,i:Nat)->Real: ...
def hA(i:Nat,j:Nat)->Real: ...
def SQ(t:Nat,i:Nat,j:Nat,k:Nat,l:Nat)->Real: ...
def SG(t:Nat,i:Nat,j:Nat,k:Nat,l:Nat)->Real: ...
def SB(t:Nat,i:Nat,j:Nat,k:Nat,l:Nat)->Real: ...
def SM(t:Nat,i:Nat,j:Nat)->Real: ...
def Sc(t:Nat,i:Nat,j:Nat)->Real: ...
@table(nT(),nT())
def Rt(k:Nat,l:Nat)->Real:
    return 0 if k<l else ral()*GGt(k,l)+sum(RY(k,a)*RY(l,a) for a in range(RS(0)))-sum(RY(k,RS(0)+a)*RY(l,RS(0)+a) for a in range(nY()))+(rep() if k==l else 0)
def RR(k:Nat,l:Nat)->Real:
    return Rt(max(k,l),min(k,l))
@table(nT(),mA())
def Ry(k:Nat,i:Nat)->Real:
    return sum(RR(k,l)*yy(l,i) for l in range(nT()))
def A2(i:Nat,j:Nat)->Real:
    return (RR(i,j) if j<nT() else 2*(ww(i,j-nT())+Ry(i,j-nT())) if j-nT()<mA() else 0) if i<nT() else 0 if j<nT() else sum(yy(k,i-nT())*Ry(k,j-nT()) for k in range(nT()))-hA(i-nT(),j-nT()) if i-nT()<mA() and j-nT()<mA() else 0
assert 0<b1() and 0<b2() and b1()+(b2()+nu()/b2())/2<=1
assert psd(nT(),lambda i,j:RR(i,j)-(0.000000000001 if i==j else 0))
assert psd(nD,lambda i,j:((A1(i,j) if i==j else 2*A1(i,j)) if j<i+1 else 0)+A2(i,j))
@table(nT(),mA())
def vv(k:Nat,i:Nat)->Real:
    return vd(k,i) if i<mV() else 0
@table(nE(),nT())
def OP(p:Nat,l:Nat)->Real:
    return sum(vcf(l,e)*SA(nC()+(nP()+(nF()+p)),nP()+(nF()+eo(own(l)))+e) for e in range(vln(l)))
def OV(j:Nat,l:Nat)->Real:
    return sum(vcf(j,i)*OP(eo(own(j))+i,l) for i in range(vln(j)))
@table(nT(),nP())
def Ob1(k:Nat,p:Nat)->Real:
    return sum(vcf(k,i)*SA(vst(k)+i,p) for i in range(vln(k)))
@table(nT(),mA())
def Oa(k:Nat,i:Nat)->Real:
    return sum(AV(i,p)*Ob1(k,p) for p in range(nP()))
@table(nT(),nT())
def VV(k:Nat,l:Nat)->Real:
    return sum(vv(k,i)*vv(l,i) for i in range(mA()))
def DW(k:Nat,l:Nat)->Real:
    return sum(ww(k,i)*ww(l,i) for i in range(mA()))
def SX(k:Nat,l:Nat)->Real:
    return OV(k,l)-sum(ww(l,i)*Oa(k,i) for i in range(mA()))-sum(ww(k,i)*Oa(l,i) for i in range(mA()))+DW(k,l)
@table(nT(),nT())
def B1(k:Nat,l:Nat)->Real:
    return DW(k,l)/b1()+SX(k,l)/(2*b2())
def ok(k:Nat)->Nat:
    return zo(own(k))
@table(nT(),mV(),nZ())
def RV(k:Nat,i:Nat,z:Nat)->Real:
    return sum(RR(k,zo(z)+a)*vv(zo(z)+a,i) for a in range(zr(z)))
@table(nT(),mV(),nZ())
def BV(k:Nat,i:Nat,z:Nat)->Real:
    return sum(B1(k,zo(z)+a)*vv(zo(z)+a,i) for a in range(zr(z)))
@table(nT(),mA(),nZ())
def VW(k:Nat,i:Nat,z:Nat)->Real:
    return sum(VV(k,zo(z)+a)*ww(zo(z)+a,i) for a in range(zr(z)))
@table(mV(),mV(),7,nT())
def Y1(i:Nat,j:Nat,b:Nat,k:Nat)->Real:
    l=ok(k)+b
    return sum(RV(k,i,z)*BV(l,j,z) for z in range(nZ())) if b<zr(own(k)) else 0
@table(mV(),mV(),7,nT())
def Y2(i:Nat,j:Nat,b:Nat,k:Nat)->Real:
    l=ok(k)+b
    return sum(RV(k,i,z)*RV(l,j,z) for z in range(nZ())) if b<zr(own(k)) else 0
@table(mV(),mA(),7,nT())
def Y4(i:Nat,j:Nat,b:Nat,k:Nat)->Real:
    l=ok(k)+b
    return sum(RV(k,i,z)*VW(l,j,z) for z in range(nZ())) if b<zr(own(k)) else 0
@table(mA(),mA(),nZ())
def FW(i:Nat,j:Nat,z:Nat)->Real:
    return sum(ww(zo(z)+a,i)*vv(zo(z)+a,j) for a in range(zr(z)))
@table(mA(),mA(),nZ())
def FV(i:Nat,j:Nat,z:Nat)->Real:
    return sum(vv(zo(z)+a,i)*vv(zo(z)+a,j) for a in range(zr(z)))
@table(nZ(),nZ())
def RVV(z:Nat,y:Nat)->Real:
    return sum(RR(zo(z)+a,zo(y)+b)*VV(zo(z)+a,zo(y)+b) for a in range(zr(z)) for b in range(zr(y)))
@table(mV(),mA(),nZ())
def Y3(j:Nat,l:Nat,z:Nat)->Real:
    return sum(RVV(z,y)*FW(l,j,y) for y in range(nZ()))-sum(Y4(j,l,a,zo(z)+a) for a in range(zr(z)))
def T1(i:Nat,j:Nat,k:Nat,l:Nat)->Real:
    return sum(vv(zo(z)+a,i)*sum(vv(zo(z)+b,j)*Y1(k,l,b,zo(z)+a) for b in range(zr(z))) for z in range(nZ()) for a in range(zr(z))) if i<mV() and j<mV() and k<mV() and l<mV() else 0
def T2(i:Nat,j:Nat,k:Nat,l:Nat)->Real:
    return sum(vv(zo(z)+a,i)*sum(vv(zo(z)+b,j)*Y2(k,l,b,zo(z)+a) for b in range(zr(z))) for z in range(nZ()) for a in range(zr(z))) if i<mV() and j<mV() and k<mV() and l<mV() else 0
@table(mV(),mA(),mA(),nT())
def Y5(j:Nat,k:Nat,i:Nat,p:Nat)->Real:
    return sum(ww(ok(p)+b,i)*Y4(j,k,b,p) for b in range(zr(own(p))))
@table(mA(),nT())
def vT(i:Nat,k:Nat)->Real:
    return vv(k,i)
def T5(i:Nat,j:Nat,k:Nat,l:Nat)->Real:
    return sum(vT(l,p)*Y5(j,k,i,p) for p in range(nT())) if j<mV() and l<mV() else 0
def T3(i:Nat,j:Nat,k:Nat,l:Nat)->Real:
    return sum(FW(i,k,z)*Y3(j,l,z) for z in range(nZ())) if j<mV() and k<mV() else 0
def T0(i:Nat,j:Nat,k:Nat,l:Nat)->Real:
    return sum(2*FW(i,k,z)*FW(j,l,z)-FV(i,k,z)*FV(j,l,z) for z in range(nZ()))/2 if k<mV() and l<mV() else 0
@table(2,mA(),mA(),mA(),mA())
def HT(t:Nat,i:Nat,j:Nat,k:Nat,l:Nat)->Real:
    return T0(i,j,k,l)-T1(i,j,k,l)-1/b1()*(2*T3(i,j,k,l)-T5(i,j,k,l)) if t==0 else -T2(i,j,k,l)
def CF(k:Nat,l:Nat,p:Nat,q:Nat)->Real:
    return RR(k,p)*(2*VV(k,p)*VV(l,q)-VV(k,q)*VV(l,p))
@table(nT(),nT())
def CC(l:Nat,q:Nat)->Real:
    return sum(CF(ok(l)+a,l,ok(q)+b,q) for a in range(zr(own(l))) for b in range(zr(own(q))))
@table(nT(),mA())
def CW(l:Nat,j:Nat)->Real:
    return sum(CC(l,q)*ww(q,j) for q in range(nT()))
def VR(k:Nat,l:Nat)->Real:
    return sum(vv(l,i)*Ry(k,i) for i in range(mA()))
def U1(i:Nat,j:Nat)->Real:
    return sum(ww(l,i)*CW(l,j) for l in range(nT()))
def U2(i:Nat,j:Nat)->Real:
    return sum(2*(VR(zo(z)+a,zo(z)+b)*(ww(zo(z)+b,i)*vv(zo(z)+a,j)))-4*(VR(zo(z)+a,zo(z)+a)*(ww(zo(z)+b,i)*vv(zo(z)+b,j))) for z in range(nZ()) for a in range(zr(z)) for b in range(zr(z)))
U0=sum(yy(k,i)*Ry(k,i) for k in range(nT()) for i in range(mA()))
def hT(t:Nat,i:Nat,j:Nat)->Real:
    return hA(i,j)-1/b1()*(U1(i,j)+U2(i,j)) if t==0 else 0
def DT(t:Nat,i:Nat,j:Nat,k:Nat,l:Nat)->Real:
    return HT(t,i,j,k,l)-SQ(t,i,j,k,l)-SG(t,k,i,j,l)+SB(t,k,i,j,l)+2*SB(t,l,i,j,k)
def CT(t:Nat)->Real:
    return 2*sum(SM(t,i,i) for i in range(mA()))+sum(4*SQ(t,i,j,i,j)-2*SQ(t,i,j,j,i) for i in range(mA()) for j in range(mA()))+sum(SG(t,i,j,k,l)*(Sc(t,i,j)*Sc(t,k,l)) for i in range(mA()) for j in range(mA()) for k in range(mA()) for l in range(mA()))
assert all(psd(mA()*mA(),lambda p,q:SQ(t,p//mA(),p%mA(),q//mA(),q%mA())) and psd(mA()*mA(),lambda p,q:SG(t,p//mA(),p%mA(),q//mA(),q%mA())) and psd(mA()*mA(),lambda p,q:SB(t,p//mA(),p%mA(),q//mA(),q%mA())) and psd(mA(),lambda p,q:SM(t,p,q)) and psd(mA()*mA(),lambda p,q:DT(t,p//mA(),p%mA(),q//mA(),q%mA())+DT(t,p%mA(),p//mA(),q%mA(),q//mA())) and psd(mA(),lambda j,l:hT(t,j,l)+SM(t,j,l)+sum(2*SQ(t,i,j,i,l)+2*SQ(t,j,i,l,i)-SQ(t,i,j,l,i)-SQ(t,j,i,i,l)-SG(t,i,j,i,l)-3*SB(t,i,j,i,l) for i in range(mA()))+sum((SG(t,j,l,i,k)+SG(t,i,k,j,l))*Sc(t,i,k) for i in range(mA()) for k in range(mA()))) for t in range(2))
assert CT(1)<=nu()
EL=C0-18*0.9999*kap()-CT(0)-2*U0/b1()

def nB()->Nat: ...
def ul(p:Nat)->Real: ...
def UX(p:Nat,k:Nat)->Real: ...
def UC(i:Nat,p:Nat)->Real: ...
@table(nB())
def US(p:Nat)->Real:
    return exp(ul(p))
@table(nB(),nB())
def UO(p:Nat,q:Nat)->Real:
    return hk(US(p)+US(q),sum((UX(p,k)-UX(q,k))**2 for k in range(3)))
@table(nB(),nB())
def UPs(p:Nat,q:Nat)->Real:
    return US(p)*US(q)/(US(p)+US(q))
@table(nB(),nB(),3)
def UPx(p:Nat,q:Nat,k:Nat)->Real:
    return (US(q)*UX(p,k)+US(p)*UX(q,k))/(US(p)+US(q))
@table(9,9)
def UW(i:Nat,j:Nat)->Real:
    return sum(UC(j,p)*sum(UO(p,q)*UC(i,q) for q in range(nB())) for p in range(nB()))-sum(UW(k,j)*UW(k,i)/UW(k,k) for k in range(i))
@table(9,nB())
def UV(i:Nat,p:Nat)->Real:
    return (UC(i,p)-sum(UW(k,i)/sqrt(UW(k,k))*UV(k,p) for k in range(i)))/sqrt(UW(i,i))
@table(nB(),nB())
def UD(p:Nat,q:Nat)->Real:
    return sum(UV(i,p)*UV(i,q) for i in range(9))
def UH(p:Nat,q:Nat)->Real:
    return sum(4/(US(p)*US(q))*hk(US(p),0)*hk(US(q),0)*prod(dd3(US(p),US(q),UX(p,k),UX(q,k),0,1 if k==d else 0) for k in range(3)) for d in range(3))/2+UO(p,q)*(3940*(Ph(UPs(p,q),0.05-UPx(p,q,2))+1/2)-sum(NZ(a)*sf(1/sqrt(UPs(p,q)),sum((UPx(p,q,k)-NX(a,k))**2 for k in range(3))) for a in range(5)))
def UE(p:Nat,q:Nat,r:Nat,s:Nat)->Real:
    return UO(p,q)*UO(r,s)*sf(1/sqrt(UPs(p,q)+UPs(r,s)),sum((UPx(p,q,k)-UPx(r,s,k))**2 for k in range(3)))
def tv(i:Nat,j:Nat,x:Real)->Real:
    return x if i==j else 2*x
def UF(p:Nat,q:Nat,r:Nat,s:Nat)->Real:
    return (4*UD(p,q)*UD(r,s)-UD(p,s)*UD(q,r)-UD(p,r)*UD(q,s))*UE(p,q,r,s)
EU=Enuc+sum((UD(p,q)+UD(p,q))*UH(p,q) for p in range(nB()) for q in range(nB()))+sum(tv(p,r,sum(tv(p,q,tv(r,s,UF(p,q,r,s))) for q in range(p+1) for s in range(r+1))) for p in range(nB()) for r in range(p+1))/2
assert all(0<UW(i,i) for i in range(9))

assert -82.5932<=show(EL)
assert show(EU)<-77.96095
```

The certificate's arrays, by value or by size: nK = 92; wl: 92; wc: 92; wle: 92; wo: 92; wf = [0, 20, 39, 56, 73, 85, 87, 88, 90, 91, 92]; wn = [20, 19, 17, 17, 12, 2, 1, 2, 1, 1]; kap = 0.165; eta = 0.32; rq: 5 × 3; rl = [0.3980301296206463, 0.9512287832354354, 1.6843392206072183]; cst: 10; eps: 10; msh: 8001; bt = [0.6676257457108558, 2.941898780812534, 15.120554411986769, 100.0]; bc = [0.598133009273466, 1.5030452218244155, 3.6842655557631145, 11.070860904548484]; nC = 2757; nN = 10248; cx: 661; ax: 661; nX = 565; nlo: 10249 × 3; nhi: 10249 × 3; nkd: 10249; nL: 10249; nR: 10249; nc0: 10249; nc1: 10249; cnode: 2757; cd: 2757; nU: 10249; nZ = 1202; nT = 2213; zo: 1203; zr: 1202; own: 2213; zb: 1202; zi: 1202 × 3; zinv: 4 × 57 × 57 × 57; nG = 57; gx: 4 × 3 × 57; gw: 4 × 3 × 57; eo: 1203; en: 1202; ez: 2677; ele: 2677; EX: 2677 × 3; mc: 2213 × 12; nE = 2677; nP = 281; nF = 3932; mA = 30; nQ = 18; qs: 18; qc: 18; ym: 20001; bl: 281; BX: 281 × 3; rho: 281; fo: 93; fn: 92; fk: 3932; fb: 3932; FT: 3932 × 281; AC: 30 × 281; KK: 281 × 281; mV = 17; nY = 200; RY: 2213 × 500; RS = [300]; ral = 1.859461341603625; rep = 2.5578384024810873e-06; b1 = 0.40024856270042225; b2 = 0.9376884422110552; nu = 0.24550036537899245; ww: 2213 × 30; vd: 2213 × 30; yy: 2213 × 30; hA: 30 × 30; SQ: 2 × 30 × 30 × 30 × 30; ….

The calls to `show` printed:

```text
[-82.59310881849291877121466 +/- 4.77e-14]
[-77.96095569308339992553591 +/- 6.51e-11]
```

## Proof

Comments that start with `-->` or `/->` are Lean's own output: what is new in the first goal and its hypotheses before the next tactic, apart from very long entries. In them, … is a subterm that hasn't changed since that goal or hypothesis was last shown.

```lean
-- Left out here: 1222 repetitive declarations (Config, unit, unitOf, …, pt).
section
noncomputable section
namespace W
open QM Real Finset Numerics
@[simp] lemma pt_ap (X) (k : Fin 3) : pt X k = X k := by fin_cases k <;> rfl
lemma nsq (x y : Space) : ‖x-y‖^2 = (x 0-y 0)^2+(x 1-y 1)^2+(x 2-y 2)^2 := by
  simp [EuclideanSpace.norm_sq_eq, Fin.sum_univ_three]
lemma npt (X Y) : ‖pt X-pt Y‖^2 = ∑ k ∈ range 3, (X k-Y k)^2 := by simp [nsq, sum_range_succ]
def h1 (s x : ℝ) : ℝ := exp (-x^2/s)/√(π*s)
def cl (s : ℝ) (P x : Space) : ℝ := hk s (‖x-P‖^2)
variable {s t : ℝ} {P Q : Space}
lemma hk_eq (s r) : hk s r = hk s 0 * exp (-(1/s)*r) := by simp [hk]; /-> ⊢ rexp (-r / s) / (π * s * √(π * s)) = (√(π * s))⁻¹ * (s⁻¹ * π⁻¹) * rexp (-(s⁻¹ * r)) -/ ring_nf
lemma cl_eq : cl s P = fun x => hk s 0 * exp (-(1/s)*‖x-P‖^2) := funext fun _ => hk_eq _ _
lemma hk_pos (hs : 0<s) (r) : 0 < hk s r := by simp only [hk]; positivity
lemma hk_le (hs : 0<s) {r q} (h : r ≤ q) : hk s q ≤ hk s r := by simp only [hk]; /-> ⊢ rexp (-q / s) / (π * s * √(π * s)) ≤ rexp (-r / s) / (π * s * √(π * s)) -/ gcongr
lemma cl_tr (hs : 0<s) (P) : Trial (cl s P) := by rw [cl_eq]; /-> ⊢ Trial fun x => hk s 0 * rexp (-(1 / s) * ‖x - P‖ ^ 2) -/ fun_prop (disch := positivity)
lemma cl_prod (hs : 0<s) (x) : cl s P x = ∏ k, h1 s (x k-P k) := by
  simp only [cl, hk, nsq, Fin.prod_univ_three, h1, div_mul_div_comm, ← exp_add]
  --> ⊢ rexp (-((x.ofLp 0 - P.ofLp 0) ^ 2 + (x.ofLp 1 - P.ofLp 1) ^ 2 + (x.ofLp 2 - P.ofLp 2) ^ 2) / s) / (π * s * √(π * s)) = rexp (-(x.ofLp 0 - P.ofLp 0) ^ 2 / s + -(x.ofLp 1 - P.ofLp 1) ^ 2 / s + -(x.ofLp 2 - P.ofLp 2) ^ 2 / s) / (√(π * s) * √(π * s) * √(π * s))
  rw [mul_self_sqrt (by positivity)]; congr 2; /-> ⊢ … / s = … + -(x.ofLp 2 - P.ofLp 2) ^ 2 / s -/ ring
lemma h1_mul (hs : 0<s) (ht : 0<t) (x a b) : h1 s (x-a) * h1 t (x-b) = h1 (s+t) (a-b) * h1 (s*t/(s+t)) (x-(t*a+s*b)/(s+t)) := by
  simp only [h1, div_mul_div_comm, ← exp_add]
  --> ⊢ rexp (-(x - a) ^ 2 / s + -(x - b) ^ 2 / t) / (√(π * s) * √(π * t)) = rexp (-(a - b) ^ 2 / (s + t) + -(x - (t * a + s * b) / (s + t)) ^ 2 / (s * t / (s + t))) / (√(π * (s + t)) * √(π * (s * t / (s + t))))
  rw [← sqrt_mul (by positivity), ← sqrt_mul (by positivity)]
  --> ⊢ … / √(π * s * (π * t)) = … / √(π * (s + t) * (π * (s * t / (s + t))))
  congr 2 <;> field_simp; /-> ⊢ (-((x - a) ^ 2 * t) + -(s * (x - b) ^ 2)) * (s + t) = -(s * t * (a - b) ^ 2) + -(x * (s + t) - (a * t + s * b)) ^ 2 -/ ring
lemma h1_int (hs : 0<s) (a) : ∫ x, h1 s (x-a) = 1 := by
  rw [integral_sub_right_eq_self (h1 s)]
  simp only [h1, integral_div, show ∀ x : ℝ, -x^2/s = -s⁻¹*x^2 from fun x => by ring, integral_gaussian, div_inv_eq_mul]
  exact div_self (by positivity)
export QM.HermiteGaussian (integral_prod_coord)
lemma cl_int (hs : 0<s) : ∫ x, cl s P x = 1 := by
  simp only [cl_prod hs]; rw [integral_prod_coord fun k x => h1 s (x-P k)]; /-> ⊢ ∏ k, ∫ (x : ℝ), h1 s (x - P.ofLp k) = 1 -/ simp [h1_int hs]
lemma cl_comm : cl s P Q = cl s Q P := by simp only [cl, norm_sub_rev]
lemma cl_mul (hs : 0<s) (ht : 0<t) (X Y x) : cl s (pt X) x * cl t (pt Y) x =
    hk (s+t) (∑ k ∈ range 3, (X k-Y k)^2) * cl (s*t/(s+t)) (pt fun k => (t*X k+s*Y k)/(s+t)) x := by
  rw [← npt, ← cl]
  --> ⊢ cl s (pt X) x * cl t (pt Y) x = cl (s + t) (pt Y) (pt X) * …
  simp (disch := positivity) only [cl_prod, ← prod_mul_distrib, h1_mul hs ht, pt_ap]
lemma ex_pt (P : Space) : ∃ X, P = pt X := ⟨fun k => if k=0 then P 0 else if k=1 then P 1 else P 2, by ext k; /-> k : Fin 3  ⊢ P.ofLp k = (pt fun k => if k = 0 then P.ofLp 0 else if k = 1 then P.ofLp 1 else P.ofLp 2).ofLp k -/ fin_cases k <;> rfl⟩
lemma cl_ov (hs : 0<s) (ht : 0<t) : ∫ x, cl s P x * cl t Q x = hk (s+t) (‖P-Q‖^2) := by
  obtain ⟨X, rfl⟩ := ex_pt P; obtain ⟨Y, rfl⟩ := ex_pt Q
  --> X Y : ℕ → ℝ  ⊢ ∫ (x : Space), cl s (pt X) x * cl t (pt Y) x = hk (s + t) (‖pt X - pt Y‖ ^ 2)
  simp (disch := positivity) only [cl_mul, integral_const_mul, cl_int, npt, mul_one]
@[fun_prop] lemma h1_c : Continuous (h1 s) := by unfold h1; fun_prop
lemma Ph_d (hs : 0<s) (x) : HasDerivAt (Ph s) (h1 s x) x := by
  have := ((((by fun_prop : Continuous fun t : ℝ => exp (-t^2)).integral_hasStrictDerivAt 0 _).hasDerivAt.comp x ((hasDerivAt_id' x).div_const √s)).const_mul (2/√π)).div_const 2
  refine this.congr_deriv ?_
  simp only [h1, div_pow, sq_sqrt hs.le, sqrt_mul pi_pos.le, neg_div]; ring
lemma Ph_neg (x) : Ph s (-x) = -Ph s x := by
  have := intervalIntegral.integral_comp_neg (a := 0) (b := x/√s) fun t => exp (-t^2)
  --> this : ∫ (x : ℝ) in 0..x / √s, rexp (-(-x) ^ 2) = ∫ (x : ℝ) in -(x / √s)..-0, rexp (-x ^ 2)
  simp only [neg_sq, neg_zero] at this
  --> this : ∫ (x : ℝ) in 0..x / √s, rexp (-x ^ 2) = ∫ (x : ℝ) in -(x / √s)..0, rexp (-x ^ 2)
  simp only [Ph, erf, neg_div]; rw [this, intervalIntegral.integral_symm]; /-> ⊢ (2 / √π * -∫ (x : ℝ) in -(x / √s)..0, rexp (-x ^ 2)) / 2 = -((2 / √π * ∫ (x : ℝ) in -(x / √s)..0, rexp (-x ^ 2)) / 2) -/ ring
lemma Ps_d (hs : 0<s) (x) : HasDerivAt (Ps s) (Ph s x) x := by
  unfold Ps; simp only [hs.ne', if_false]
  --> ⊢ HasDerivAt (fun d => d * Ph s d + s / 2 * (rexp (-d ^ 2 / s) / √(π * s))) (Ph s x) x
  refine (((hasDerivAt_id' x).mul (Ph_d hs x)).add (((((hasDerivAt_pow 2 x).fun_neg.div_const s).exp).div_const _).const_mul _)).congr_deriv ?_
  --> ⊢ 1 * Ph s x + x * h1 s x + s / 2 * (rexp (-x ^ 2 / s) * (-(↑2 * x ^ (2 - 1)) / s) / √(π * s)) = Ph s x
  simp only [h1]; field_simp; simp; /-> ⊢ (Ph s x * √(s * π) + x * rexp (-(x ^ 2 / s))) * 2 + -(rexp (-(x ^ 2 / s)) * 2 * x) = Ph s x * √(s * π) * 2 -/ ring
lemma ico {a b : ℝ} (h : a ≤ b) {f F : ℝ → ℝ} (hf : Continuous f) (d : ∀ x, HasDerivAt F (f x) x) : ∫ x in Set.Ico a b, f x = F b-F a := by
  rw [integral_Ico_eq_integral_Ioc, ← intervalIntegral.integral_of_le h]
  --> ⊢ ∫ (x : ℝ) in a..b, f x = F b - F a
  exact intervalIntegral.integral_eq_sub_of_hasDerivAt (fun x _ => d x) (hf.intervalIntegrable _ _)
def bx (a b : ℕ → ℝ) : Space → ℝ := (cuboid (fun k => a k) fun k => b k).indicator 1
variable {a b c d : ℕ → ℝ}
lemma bx_int (f : Space → ℝ) : ∫ x, bx a b x * f x = ∫ x in cuboid (fun k => a k) fun k => b k, f x := by
  rw [← integral_indicator measurableSet_cuboid]; congr 1; ext x; simp only [bx, Set.indicator]; /-> x : Space  ⊢ (if x ∈ … then 1 x else 0) * f x = if x ∈ cuboid (fun k => a ↑k) fun k => b ↑k then f x else 0 -/ split_ifs <;> simp
lemma bx_prod (x) : bx a b x = ∏ k : Fin 3, if a k ≤ x k ∧ x k < b k then 1 else 0 := by
  simp only [prod_boole, bx, Set.indicator, cuboid]; /-> ⊢ (if x ∈ {x | ∀ (k : Fin 3), x.ofLp k ∈ Set.Ico (a ↑k) (b ↑k)} then 1 x else 0) = if ∀ i ∈ univ, a ↑i ≤ x.ofLp i ∧ x.ofLp i < b ↑i then 1 else 0 -/ simp
@[fun_prop] lemma bx_r (a b) : Rapid (bx a b) := by
  refine ⟨measurable_one.indicator measurableSet_cuboid, fun n => ?_⟩
  --> n : ℕ  ⊢ ∃ C, ∀ (x : Space), (1 + ‖x‖) ^ n * |bx a b x| ≤ C
  have k : IsCompact ((WithLp.toLp 2) '' Set.Icc (fun k : Fin 3 => a k) fun k => b k : Set Space) := isCompact_Icc.image (by fun_prop)
  obtain ⟨C, h⟩ := k.isBounded.exists_norm_le
  --> C : ℝ;  h : ∀ x ∈ WithLp.toLp 2 '' Set.Icc (fun k => a ↑k) fun k => b ↑k, ‖x‖ ≤ C
  refine ⟨(1+|C|)^n, fun x => ?_⟩
  --> x : Space  ⊢ (1 + ‖x‖) ^ n * |bx a b x| ≤ (1 + |C|) ^ n
  simp only [bx, Set.indicator]; split_ifs with H
  --> H : x ∈ cuboid (fun k => a ↑k) fun k => b ↑k  ⊢ (1 + ‖x‖) ^ n * |1 x| ≤ (1 + |C|) ^ n
  · have := (h x ⟨x.ofLp, ⟨fun k => (H k).1, fun k => (H k).2.le⟩, rfl⟩).trans (le_abs_self C)
    --> this : ‖x‖ ≤ |C|
    simp only [Pi.one_apply, abs_one, mul_one]; /-> ⊢ (1 + ‖x‖) ^ n ≤ (1 + |C|) ^ n -/ gcongr
  --> H : x ∉ cuboid (fun k => a ↑k) fun k => b ↑k  ⊢ (1 + ‖x‖) ^ n * |0| ≤ (1 + |C|) ^ n
  · simp; /-> ⊢ 0 ≤ (1 + |C|) ^ n -/ positivity
lemma bx_cl (hs : 0<s) (h : ∀ k<3, a k<b k) : ∫ x, bx a b x * cl s P x = ∏ k : Fin 3, (Ph s (b k-P k)-Ph s (a k-P k)) := by
  simp only [bx_int, cl_prod hs]; rw [integral_cuboid_prod fun k x => h1 s (x-P k)]
  --> ⊢ ∏ k, ∫ (t : ℝ) in Set.Ico (a ↑k) (b ↑k), h1 s (t - P.ofLp k) = ∏ x, (Ph s (b ↑x - P.ofLp x) - Ph s (a ↑x - P.ofLp x))
  exact prod_congr rfl fun k _ => ico (h k k.2).le (by fun_prop) (F := fun x => Ph s (x-P k)) fun x => (Ph_d hs _).comp_sub_const _ _
notation "Fn" => Space → ℝ
def HB (s : ℝ) (F G : Fn) : ℝ := if s=0 then ∫ x, F x*G x else ∫ x, ∫ y, F x*G y*cl s 0 (x-y)
lemma cl0 (x y) : cl s 0 (x-y) = cl s x y := by simp [cl, norm_sub_rev]
lemma HB_cl (hs : 0≤ s) (ht : 0<t) (F) : HB s F (cl t P) = ∫ x, F x*cl (t+s) P x := by
  rcases hs.eq_or_lt with rfl|hs
  --> hs : 0 ≤ 0  ⊢ HB 0 F (cl t P) = ∫ (x : Space), F x * cl (t + 0) P x
  · simp [HB]
  --> hs : 0 < s
  simp only [HB, hs.ne', if_false, mul_assoc, integral_const_mul, cl0, cl_ov ht hs]
  --> ⊢ ∫ (x : Space), F x * hk (t + s) (‖P - x‖ ^ 2) = ∫ (x : Space), F x * cl (t + s) P x
  simp only [cl, norm_sub_rev]
lemma HB_bx (hs : 0≤ s) (h : ∀ k<3, a k<b k) (g : ∀ k<3, c k<d k) : HB s (bx a b) (bx c d) =
    ∏ k ∈ range 3, (Ps s (b k-c k)-Ps s (b k-d k)-(Ps s (a k-c k)-Ps s (a k-d k))) := by
  rw [prod_range]
  --> ⊢ HB s (bx a b) (bx c d) = ∏ i, (Ps s (b ↑i - c ↑i) - Ps s (b ↑i - d ↑i) - (Ps s (a ↑i - c ↑i) - Ps s (a ↑i - d ↑i)))
  rcases hs.eq_or_lt with rfl|hs
  --> hs : 0 ≤ 0
  --> ⊢ HB 0 (bx a b) (bx c d) = ∏ i, (Ps 0 (b ↑i - c ↑i) - Ps 0 (b ↑i - d ↑i) - (Ps 0 (a ↑i - c ↑i) - Ps 0 (a ↑i - d ↑i)))
  · simp only [HB, if_true, bx_int]; simp only [bx_prod]
    --> ⊢ (∫ (x : Space) in cuboid (fun k => a ↑k) fun k => b ↑k, ∏ x_1, if c ↑x_1 ≤ x.ofLp x_1 ∧ x.ofLp x_1 < d ↑x_1 then 1 else 0) = …
    rw [integral_cuboid_prod fun k x => if c k ≤ x ∧ x < d k then 1 else 0]
    --> ⊢ (∏ k, ∫ (t : ℝ) in Set.Ico (a ↑k) (b ↑k), if c ↑k ≤ t ∧ t < d ↑k then 1 else 0) = …
    refine prod_congr rfl fun k _ => ?_
    --> k : Fin 3;  x✝ : k ∈ univ
    --> ⊢ (∫ (t : ℝ) in Set.Ico (a ↑k) (b ↑k), …) = Ps 0 (b ↑k - c ↑k) - Ps 0 (b ↑k - d ↑k) - (Ps 0 (a ↑k - c ↑k) - Ps 0 (a ↑k - d ↑k))
    have := setIntegral_indicator (μ := volume) (s := Set.Ico (a k) (b k)) (f := fun _ => (1:ℝ)) (measurableSet_Ico (a := c k) (b := d k))
    --> this : ∫ (x : ℝ) in Set.Ico (a ↑k) (b ↑k), (Set.Ico (c ↑k) (d ↑k)).indicator (fun x => 1) x = ∫ (x : ℝ) in Set.Ico (a ↑k) (b ↑k) ∩ Set.Ico (c ↑k) (d ↑k), 1
    simp only [Set.indicator, Set.mem_Ico, Set.Ico_inter_Ico] at this
    --> this : (∫ (x : ℝ) in Set.Ico (a ↑k) (b ↑k), if c ↑k ≤ x ∧ x < d ↑k then 1 else 0) = ∫ (x : ℝ) in Set.Ico (max (a ↑k) (c ↑k)) (min (b ↑k) (d ↑k)), 1
    rw [this]; have := h k k.2; have := g k k.2
    --> this✝ : a ↑k < b ↑k;  this : c ↑k < d ↑k
    --> ⊢ ∫ (x : ℝ) in Set.Ico (max (a ↑k) (c ↑k)) (min (b ↑k) (d ↑k)), 1 = …
    simp [Ps]; /-> ⊢ max (min (b ↑k) (d ↑k) - max (a ↑k) (c ↑k)) 0 = |b ↑k - c ↑k| / 2 - |b ↑k - d ↑k| / 2 - (|a ↑k - c ↑k| / 2 - |a ↑k - d ↑k| / 2) -/ grind
  --> hs : 0 < s
  simp only [HB, hs.ne', if_false, mul_assoc, integral_const_mul, cl0, bx_cl hs g]
  --> ⊢ ∫ (x : Space), bx a b x * ∏ x_1, (Ph s (d ↑x_1 - x.ofLp x_1) - Ph s (c ↑x_1 - x.ofLp x_1)) = …
  rw [bx_int, integral_cuboid_prod fun k x => Ph s (d k-x)-Ph s (c k-x)]
  --> ⊢ ∏ k, ∫ (t : ℝ) in Set.Ico (a ↑k) (b ↑k), Ph s (d ↑k - t) - Ph s (c ↑k - t) = …
  have : Continuous (Ph s) := continuous_iff_continuousAt.2 fun x => (Ph_d hs x).continuousAt
  refine prod_congr rfl fun k _ => ico (h k k.2).le (by fun_prop) (F := fun x => Ps s (x-c k)-Ps s (x-d k)) fun x => ?_
  --> k : Fin 3;  x✝ : k ∈ univ;  x : ℝ
  --> ⊢ HasDerivAt (fun x => Ps s (x - c ↑k) - Ps s (x - d ↑k)) (Ph s (d ↑k - x) - Ph s (c ↑k - x)) x
  refine (((Ps_d hs _).comp_sub_const _ _).sub ((Ps_d hs _).comp_sub_const _ _)).congr_deriv ?_
  --> ⊢ Ph s (x - c ↑k) - Ph s (x - d ↑k) = Ph s (d ↑k - x) - Ph s (c ↑k - x)
  rw [← neg_sub (c k), ← neg_sub (d k), Ph_neg, Ph_neg]; /-> ⊢ -Ph s (c ↑k - x) - -Ph s (d ↑k - x) = Ph s (d ↑k - x) - Ph s (c ↑k - x) -/ ring
def cb (n : ℕ) (F : ℕ → Fn) (c : ℕ → ℝ) : Fn := fun x => ∑ i ∈ range n, c i*F i x
lemma cb_r {n F} (h : ∀ i, Rapid (F i)) (c) : Rapid (cb n F c) := Rapid.sum _ fun i _ => (h i).const_mul _
lemma cb_t {n F} (h : ∀ i, Trial (F i)) (c) : Trial (cb n F c) := by unfold cb; fun_prop
structure Bil (B : Fn → Fn → ℝ) : Prop where
  symm : ∀ {F G}, Rapid F → Rapid G → B F G = B G F
  l : ∀ {F G}, (∀ i, Rapid (F i)) → Rapid G → ∀ n c, B (cb n F c) G = ∑ i ∈ range n, c i*B (F i) G
section
variable {B : Fn → Fn → ℝ} (h : Bil B)
include h
lemma Bil.r {F G} (f : ∀ i, Rapid (F i)) (g : Rapid G) (n c) : B G (cb n F c) = ∑ i ∈ range n, c i*B G (F i) := by
  rw [h.symm g (cb_r f c), h.l f g]; /-> ⊢ ∑ i ∈ range n, c i * B (F i) G = ∑ i ∈ range n, c i * B G (F i) -/ simp only [h.symm g (f _)]
lemma Bil.lr {F G} (f : ∀ i, Rapid (F i)) (g : ∀ i, Rapid (G i)) (n c m d) : B (cb n F c) (cb m G d) = ∑ i ∈ range n, c i*∑ j ∈ range m, d j*B (F i) (G j) := by
  rw [h.l f (cb_r g d)]; /-> ⊢ ∑ i ∈ range n, c i * B (F i) (cb m G d) = ∑ i ∈ range n, c i * ∑ j ∈ range m, d j * B (F i) (G j) -/ simp only [h.r g (f _)]
lemma Bil.al {F F' G} (f : Rapid F) (f' : Rapid F') (g : Rapid G) : B (fun x => F x+F' x) G = B F G+B F' G := by
  have := h.l (F := fun i => if i=0 then F else F') (fun i => by split_ifs <;> assumption) g 2 1
  --> this : B (cb 2 (fun i => if i = 0 then F else F') 1) G = ∑ i ∈ range 2, 1 i * B (if i = 0 then F else F') G
  unfold cb at this; /-> this : B (fun x => ∑ i ∈ range 2, 1 i * (fun i => if i = 0 then F else F') i x) G = … -/ simpa [sum_range_succ] using this
lemma Bil.ar {F F' G} (f : Rapid F) (f' : Rapid F') (g : Rapid G) : B G (fun x => F x+F' x) = B G F+B G F' := by
  rw [h.symm g (f.add f'), h.al f f' g, h.symm f g, h.symm f' g]
end
def ip (F G : Fn) : ℝ := ∫ x, F x*G x
def wp (w F G : Fn) : ℝ := ∫ x, w x*(F x*G x)
lemma wp_b {w} (h : Weight w) : Bil (wp w) := by
  refine ⟨fun _ _ => by simp only [wp, mul_comm], fun {F G} f g n c => ?_⟩
  --> F : ℕ → Space → ℝ;  G : Space → ℝ;  f : ∀ (i : ℕ), Rapid (F i);  g : Rapid G;  n : ℕ;  c : ℕ → ℝ
  --> ⊢ wp w (cb n F c) G = ∑ i ∈ range n, c i * wp w (F i) G
  simp only [wp, cb, ← integral_const_mul]
  --> ⊢ ∫ (x : Space), w x * ((∑ i ∈ range n, c i * F i x) * G x) = ∑ i ∈ range n, ∫ (a : Space), c i * (w a * (F i a * G a))
  rw [← integral_finsetSum _ fun i _ => by have := f i; /-> i : ℕ;  x✝ : i ∈ range n;  this : Rapid (F i)  ⊢ Integrable (fun a => c i * (w a * (F i a * G a))) volume -/ fun_prop]
  --> ⊢ … = ∫ (a : Space), ∑ i ∈ range n, c i * (w a * (F i a * G a))
  congr 1; ext x; simp only [sum_mul, mul_sum]; /-> x : Space  ⊢ ∑ i ∈ range n, w x * (c i * F i x * G x) = ∑ i ∈ range n, c i * (w x * (F i x * G x)) -/ exact sum_congr rfl fun _ _ => by ring
lemma ip_b : Bil ip := by convert wp_b (Weight.const 1); ext; /-> x✝¹ x✝ : Space → ℝ  ⊢ ip x✝¹ x✝ = wp (fun x => 1) x✝¹ x✝ -/ simp [ip, wp]
lemma ip_c (F G) : ip F G = ip G F := by simp only [ip, mul_comm]
lemma HB_b (hs : 0≤ s) : Bil (HB s) := by
  rcases hs.eq_or_lt with rfl|hs
  --> hs : 0 ≤ 0  ⊢ Bil (HB 0)
  · convert ip_b; ext; /-> x✝¹ x✝ : Space → ℝ  ⊢ HB 0 x✝¹ x✝ = ip x✝¹ x✝ -/ simp [ip, HB]
  --> hs : 0 < s
  have := cl_tr hs 0
  --> this : Trial (cl s 0)
  refine ⟨fun {F G} f g => ?_, fun {F G} f g n c => ?_⟩ <;> simp only [HB, hs.ne', if_false]
  --> F G : Space → ℝ;  f : Rapid F;  g : Rapid G
  --> ⊢ ∫ (x : Space) (y : Space), F x * G y * cl s 0 (x - y) = ∫ (x : Space) (y : Space), G x * F y * cl s 0 (x - y)
  · rw [integral_integral_swap ((f.tensor g).mul_slow (this.rapid.slow.comp (by fun_prop : Tempered fun p : Space × Space => p.1-p.2))).integrable]
    --> ⊢ ∫ (y : Space) (x : Space), F x * G y * cl s 0 (x - y) = ∫ (x : Space) (y : Space), G x * F y * cl s 0 (x - y)
    congr 1; ext x; congr 1; ext y; rw [cl0, cl0, cl_comm]; /-> x y : Space  ⊢ F y * G x * cl s x y = G x * F y * cl s x y -/ ring
  --> F : ℕ → Space → ℝ;  G : Space → ℝ;  f : ∀ (i : ℕ), Rapid (F i);  g : Rapid G;  n : ℕ;  c : ℕ → ℝ
  --> ⊢ ∫ (x : Space) (y : Space), cb n F c x * G y * cl s 0 (x - y) = ∑ x ∈ range n, c x * ∫ (x_1 : Space) (y : Space), F x x_1 * G y * cl s 0 (x_1 - y)
  · simpa [cb] using interaction_sum_sum this.weight (range n) (range 1) c 1 (fun i _ => f i) (fun _ _ => g)
macro "sc" : tactic => `(tactic| ((repeat (refine Finset.sum_congr rfl fun _ _ => ?_)); try ring))
macro "sn" : tactic => `(tactic| simp only [Finset.mul_sum, Finset.sum_mul, Finset.sum_div])
def GB (n : ℕ) (c s : ℕ → ℝ) (F G : Fn) : ℝ := ∑ j ∈ range n, c j*HB (s j) F G
lemma GB_b {n} {s : ℕ → ℝ} (h : ∀ j<n, 0≤ s j) : Bil (GB n c s) := by
  refine ⟨fun f g => sum_congr rfl fun j hj => by rw [(HB_b (h j (mem_range.1 hj))).symm f g], fun f g m d => ?_⟩
  --> F✝ : ℕ → Space → ℝ;  G✝ : Space → ℝ;  f : ∀ (i : ℕ), Rapid (F✝ i);  g : Rapid G✝;  m : ℕ;  d : ℕ → ℝ
  --> ⊢ GB n c s (cb m F✝ d) G✝ = ∑ i ∈ range m, d i * GB n c s (F✝ i) G✝
  simp only [GB, mul_sum]; rw [sum_comm]; refine sum_congr rfl fun j hj => ?_
  --> j : ℕ;  hj : j ∈ range n
  --> ⊢ c j * HB (s j) (cb m F✝ d) G✝ = ∑ x ∈ range m, d x * (c j * HB (s j) (F✝ x) G✝)
  rw [(HB_b (h j (mem_range.1 hj))).l f g]; sn; /-> ⊢ ∑ i ∈ range m, c j * (d i * HB (s j) (F✝ i) G✝) = ∑ x ∈ range m, d x * (c j * HB (s j) (F✝ x) G✝) -/ sc
lemma part {n N : ℕ} {o r : ℕ → ℕ} (h0 : o 0=0) (h : ∀ z<n, o (z+1)=o z+r z) (hN : o n=N) (F : ℕ → ℝ) :
    ∑ i ∈ range N, F i = ∑ z ∈ range n, ∑ a ∈ range (r z), F (o z+a) := by
  subst hN
  --> ⊢ ∑ i ∈ range (o n), F i = ∑ z ∈ range n, ∑ a ∈ range (r z), F (o z + a)
  induction n with
  --> h : ∀ z < 0, o (z + 1) = o z + r z
  --> ⊢ ∑ i ∈ range (o 0), F i = ∑ z ∈ range 0, ∑ a ∈ range (r z), F (o z + a)
  | zero => simp [h0]
  --> ih : (∀ z < n, o (z + 1) = o z + r z) → ∑ i ∈ range (o n), F i = ∑ z ∈ range n, ∑ a ∈ range (r z), F (o z + a)
  --> h : ∀ z < n + 1, o (z + 1) = o z + r z
  --> ⊢ ∑ i ∈ range (o (n + 1)), F i = ∑ z ∈ range (n + 1), ∑ a ∈ range (r z), F (o z + a)
  | succ n ih => rw [h n (by omega), sum_range_add, ih fun z hz => h z (by omega), sum_range_succ]
lemma scr {n} {f g : ℕ → ℝ} (h : ∀ i<n, f i=g i) : ∑ i ∈ range n, f i = ∑ i ∈ range n, g i := sum_congr rfl fun i hi => h i (mem_range.1 hi)
lemma slr {n} {f g : ℕ → ℝ} (h : ∀ i<n, f i≤g i) : ∑ i ∈ range n, f i ≤ ∑ i ∈ range n, g i := sum_le_sum fun i hi => h i (mem_range.1 hi)
def tw (i j : ℕ) (x : ℝ) : ℝ := if i=j then x else 2*x
lemma tri {F : ℕ → ℕ → ℝ} (h : ∀ i j, F i j=F j i) (n) : ∑ i ∈ range n, ∑ j ∈ range n, F i j = ∑ i ∈ range n, ∑ j ∈ range (i+1), tw i j (F i j) := by
  induction n with
  --> ⊢ ∑ i ∈ range 0, ∑ j ∈ range 0, F i j = ∑ i ∈ range 0, ∑ j ∈ range (i + 1), tw i j (F i j)
  | zero => simp
  | succ n ih =>
    --> ih : ∑ i ∈ range n, ∑ j ∈ range n, F i j = ∑ i ∈ range n, ∑ j ∈ range (i + 1), tw i j (F i j)
    --> ⊢ ∑ i ∈ range (n + 1), ∑ j ∈ range (n + 1), F i j = ∑ i ∈ range (n + 1), ∑ j ∈ range (i + 1), tw i j (F i j)
    rw [sum_range_succ, sum_range_succ (fun i => ∑ j ∈ range (i+1), _), ← ih]
    --> ⊢ ∑ x ∈ range n, ∑ j ∈ range (n + 1), F x j + ∑ j ∈ range (n + 1), F n j = ∑ i ∈ range n, ∑ j ∈ range n, F i j + ∑ j ∈ range (n + 1), tw n j (F n j)
    simp only [sum_range_succ, sum_add_distrib]
    --> ⊢ ∑ x ∈ range n, ∑ j ∈ range n, F x j + ∑ x ∈ range n, F x n + (∑ j ∈ range n, F n j + F n n) = ∑ x ∈ range n, ∑ j ∈ range n, F x j + (∑ j ∈ range n, tw n j (F n j) + tw n n (F n n))
    rw [scr (f := fun j => tw n j _) (g := fun j => 2*F n j) fun j hj => if_neg hj.ne', ← mul_sum]
    --> ⊢ … = ∑ x ∈ range n, ∑ j ∈ range n, F x j + (2 * ∑ i ∈ range n, F n i + tw n n (F n n))
    simp only [h _ n, tw, if_true]; /-> ⊢ ∑ x ∈ range n, ∑ j ∈ range n, F x j + ∑ x ∈ range n, F n x + (∑ x ∈ range n, F n x + F n n) = ∑ x ∈ range n, ∑ j ∈ range n, F x j + (2 * ∑ x ∈ range n, F n x + F n n) -/ ring
end W
end
end

-- Module Ce
def Ce.Facts : Prop :=
  (((0 : ℝ) < (Numerics.«kap»)) ∧ (((0.2 : ℝ) < (Numerics.«eta»)) ∧ ((Numerics.«eta») < (0.9 : ℝ)))) ∧
  (∀ «i» : ℕ, «i» < ((Numerics.«nN») + (1 : ℕ)) → (∀ «k» : ℕ, «k» < (3 : ℕ) → ((Numerics.«lo» «i» «k») < (Numerics.«hi» «i» «k»)))) ∧
  (∀ «i» : ℕ, «i» < ((Numerics.«nN») + … (the rest restates the numerics in Lean)
section
noncomputable section
namespace W
open QM Real Finset Numerics
def wk (k : ℕ) : Fn := cl (WS k) (pt (WX k))
lemma WS_p (k) : 0<WS k := exp_pos _
@[fun_prop] lemma wk_t (k) : Trial (wk k) := cl_tr (WS_p k) _
@[fun_prop] lemma wk_r (k) : Rapid (wk k) := (wk_t k).rapid
def om (x : Space) : ℝ := exp (-1.44*x 2^2)
lemma om_le (x) : om x ≤ 1 := exp_le_one_iff.2 (by nlinarith [sq_nonneg (x 2)])
@[fun_prop] lemma om_t : Tempered om := Tempered.exp (by fun_prop) 0 fun x => by nlinarith [sq_nonneg (x 2)]
@[fun_prop] lemma om_s : Slow om := om_t.slow
def UU (x : Space) : ℝ := ∑ k ∈ range nK, (we k-wc k)*wk k x-eta*kap
def cell (j : ℕ) : Fn := bx (lo (cnode j)) (hi (cnode j))
lemma near_le {a b x p : ℝ} (h : x ∈ Set.Ico a b) : near a b p ≤ (x-p)^2 := by
  rw [near, ← sq_abs (x-p)]; apply pow_le_pow_left₀ (le_max_right _ _); have := h.1; have := h.2; /-> this✝ : a ≤ x;  this : x < b  ⊢ max (max (a - p) (p - b)) 0 ≤ |x - p| -/ grind
lemma le_far {a b x p : ℝ} (h : x ∈ Set.Ico a b) : (x-p)^2 ≤ far a b p := by
  rw [far, ← sq_abs (x-p)]; apply pow_le_pow_left₀ (abs_nonneg _); have := h.1; have := h.2; /-> this✝ : a ≤ x;  this : x < b  ⊢ |x - p| ≤ max (b - p) (p - a) -/ grind
lemma gsn (u x) : 0 ≤ gradSq u x := by unfold gradSq; positivity
lemma poin {a b : ℕ → ℝ} {u E} (h : ∀ k<3, a k<b k) (t : Test u) (e : ∀ k<3, E ≤ (π/(b k-a k))^2) :
    E*(∫ x, bx a b x*u x^2)-E/(∏ k ∈ range 3, (b k-a k))*ip (bx a b) u^2 ≤ ∫ x, bx a b x*gradSq u x := by
  simp only [ip, bx_int]
  --> ⊢ (E * ∫ (x : Space) in cuboid (fun k => a ↑k) fun k => b ↑k, u x ^ 2) - (E / ∏ k ∈ range 3, (b k - a k)) * (∫ (x : Space) in cuboid (fun k => a ↑k) fun k => b ↑k, u x) ^ 2 ≤ ∫ (x : Space) in cuboid (fun k => a ↑k) fun k => b ↑k, gradSq u x
  refine le_trans (le_of_eq ?_) ((expands_cosine_box (fun k : Fin 3 => h k k.2) t).le (E := E) {0} fun m hm => ?_)
  --> ⊢ … = (E * ∫ (x : Space) in …, u x ^ 2) - ∑ m ∈ {0}, (E - ∑ k, (↑(m k) * π / (b ↑k - a ↑k)) ^ 2) * (∫ (x : Space) in cuboid (fun k => a ↑k) fun k => b ↑k, (∏ k, cosineMode (a ↑k) (b ↑k) (m k) (x.ofLp k)) * u x) ^ 2
  · have (k : Fin 3) := sq_sqrt (sub_pos.2 (h k k.2)).le
    --> this : ∀ (k : Fin 3), √(b ↑k - a ↑k) ^ 2 = b ↑k - a ↑k
    simp [cosineMode, integral_const_mul, mul_pow, ← prod_pow, this, prod_range]; /-> ⊢ (E / ∏ i, (b ↑i - a ↑i)) * … = E * ((∏ x, (b ↑x - a ↑x))⁻¹ * (∫ (x : Space) in …, u x) ^ 2) -/ ring
  --> m : Fin 3 → ℕ;  hm : m ∉ {0}  ⊢ E ≤ ∑ k, (↑(m k) * π / (b ↑k - a ↑k)) ^ 2
  · obtain ⟨k, hk⟩ := Function.ne_iff.1 (mt mem_singleton.2 hm)
    --> k : Fin 3;  hk : m k ≠ 0 k
    refine le_trans ?_ (single_le_sum (fun _ _ => sq_nonneg _) (mem_univ k))
    --> ⊢ E ≤ (↑(m k) * π / (b ↑k - a ↑k)) ^ 2
    refine (e k k.2).trans ?_
    --> ⊢ (π / (b ↑k - a ↑k)) ^ 2 ≤ (↑(m k) * π / (b ↑k - a ↑k)) ^ 2
    rw [mul_div_assoc, mul_pow]; /-> ⊢ (π / (b ↑k - a ↑k)) ^ 2 ≤ ↑(m k) ^ 2 * (π / (b ↑k - a ↑k)) ^ 2 -/ exact le_mul_of_one_le_left (sq_nonneg _) (one_le_pow₀ (Nat.one_le_cast_iff_ne_zero.2 hk))
lemma cells0 (H : Ce.Facts) {u} (t : Test u) : ∫ x, (UU x*u x^2-(eta/2-0.1*om x)*gradSq u x) ≤ ∑ j ∈ range nC, cd j*ip (cell j) u^2 := by
  obtain ⟨⟨_, he, _⟩, h1, h2, h3, h4, ⟨r0, r1, r2, r3⟩, -⟩ := H
  --> left✝ : 0 < kap;  he : 0.2 < eta;  right✝ : eta < 0.9;  h1 : ∀ i < nN + 1, ∀ k < 3, lo i k < hi i k
  --> h2 : ∀ i < nN + 1, 3 ≤ nkd i ∨ nL i < i ∧ nR i < i ∧ nc0 (nL i) = nc0 i ∧ nc1 (nL i) = nc0 (nR i) ∧ nc1 (nR i) = nc1 i ∧ ∀ k < 3, nlo (nL i) k = nlo i k ∧ nhi (nR i) k = nhi i k ∧ (k = nkd i ∧ nhi (nL i) k = nlo (nR i) k ∨ k ≠ nkd i ∧ nhi (nL i) k = nhi i k ∧ nlo (nR i) k = nlo i k)
  --> h3 : ∀ i < nN + 1, nkd i < 3 ∨ ∑ k ∈ range nK, max ((we k - wc k) * hk (WS k) (∑ d ∈ range 3, near (lo i d) (hi i d) (WX k d))) ((we k - wc k) * hk (WS k) (∑ d ∈ range 3, far (lo i d) (hi i d) (WX k d))) - eta * kap ≤ nU i
  --> h4 : ∀ i < nN + 1, nkd i < 3 ∨ nU i ≤ 0 ∧ nc1 i = nc0 i ∨ nc1 i = nc0 i + 1 ∧ cnode (nc0 i) = i ∧ nU i / ∏ k ∈ range 3, (hi i k - lo i k) ≤ cd (nc0 i) ∧ ∀ k < 3, nU i / nom i ≤ (π / (hi i k - lo i k)) ^ 2
  --> r0 : nc0 nN = 0;  r1 : nc1 nN = nC;  r2 : ∑ k ∈ range nK, |we k - wc k| * hk (WS k) 10000 ≤ eta * kap
  --> r3 : ∀ k < nK, ∀ d < 3, lo nN d + 100 ≤ WX k d ∧ WX k d + 100 ≤ hi nN d
  let F (x) := UU x*u x^2-(eta/2-0.1*om x)*gradSq u x
  have f : Rapid F := by unfold F UU; /-> ⊢ Rapid fun x => (∑ k ∈ range nK, (we k - wc k) * wk k x - eta * kap) * u x ^ 2 - (eta / 2 - 0.1 * om x) * gradSq u x -/ fun_prop
  let D (n) := ∑ j ∈ range n, cd j*ip (cell j) u^2
  have o (x) : 0 ≤ eta/2-0.1*om x := by linarith [om_le x]
  have neg (x) (h : UU x ≤ 0) : F x ≤ 0 := by
    have := mul_nonneg (o x) (gsn u x); have := mul_nonpos_of_nonpos_of_nonneg h (sq_nonneg (u x)); simp only [F]; /-> this✝ : 0 ≤ (eta / 2 - 0.1 * om x) * gradSq u x;  this : UU x * u x ^ 2 ≤ 0  ⊢ UU x * u x ^ 2 - (eta / 2 - 0.1 * om x) * gradSq u x ≤ 0 -/ linarith
  have key (i) : i<nN+1 → ∫ x, bx (lo i) (hi i) x*F x ≤ D (nc1 i)-D (nc0 i) := by
    induction i using Nat.strong_induction_on with | _ i ih
    --> ih : ∀ m < i, m < nN + 1 → ∫ (x : Space), bx (lo m) (hi m) x * F x ≤ D (nc1 m) - D (nc0 m)
    intro hI
    --> hI : i < nN + 1
    by_cases kd : nkd i<3
    --> kd : nkd i < 3
    · obtain ⟨a, b, c, d, e, g⟩ := (h2 i hI).resolve_left (by omega)
      --> a : nL i < i;  b : nR i < i;  c : nc0 (nL i) = nc0 i;  d : nc1 (nL i) = nc0 (nR i)
      --> e : nc1 (nR i) = nc1 i
      --> g : ∀ k < 3, nlo (nL i) k = nlo i k ∧ nhi (nR i) k = nhi i k ∧ (k = nkd i ∧ nhi (nL i) k = nlo (nR i) k ∨ k ≠ nkd i ∧ nhi (nL i) k = nhi i k ∧ nlo (nR i) k = nlo i k)
      have A := ih _ a (by omega); have B := ih _ b (by omega)
      --> A : ∫ (x : Space), bx (lo (nL i)) (hi (nL i)) x * F x ≤ D (nc1 (nL i)) - D (nc0 (nL i))
      --> B : ∫ (x : Space), bx (lo (nR i)) (hi (nR i)) x * F x ≤ D (nc1 (nR i)) - D (nc0 (nR i))
      have A' := h1 (nL i) (by omega) _ kd; have B' := h1 (nR i) (by omega) _ kd
      --> A' : lo (nL i) (nkd i) < hi (nL i) (nkd i);  B' : lo (nR i) (nkd i) < hi (nR i) (nkd i)
      have S (x) : bx (lo i) (hi i) x = bx (lo (nL i)) (hi (nL i)) x+bx (lo (nR i)) (hi (nR i)) x := by
        simp only [bx_prod]
        --> ⊢ (∏ x_1, if lo i ↑x_1 ≤ x.ofLp x_1 ∧ x.ofLp x_1 < hi i ↑x_1 then 1 else 0) = (∏ x_1, if lo (nL i) ↑x_1 ≤ x.ofLp x_1 ∧ x.ofLp x_1 < hi (nL i) ↑x_1 then 1 else 0) + ∏ x_1, if lo (nR i) ↑x_1 ≤ x.ofLp x_1 ∧ x.ofLp x_1 < hi (nR i) ↑x_1 then 1 else 0
        refine (prod_add_prod_eq (mem_univ (⟨_, kd⟩ : Fin 3)) ?_ (fun k _ hk => ?_) (fun k _ hk => ?_)).symm
        --> ⊢ ((if lo (nL i) ↑⟨nkd i, kd⟩ ≤ x.ofLp ⟨nkd i, kd⟩ ∧ x.ofLp ⟨nkd i, kd⟩ < hi (nL i) ↑⟨nkd i, kd⟩ then 1 else 0) + if lo (nR i) ↑⟨nkd i, kd⟩ ≤ x.ofLp ⟨nkd i, kd⟩ ∧ x.ofLp ⟨nkd i, kd⟩ < hi (nR i) ↑⟨nkd i, kd⟩ then 1 else 0) = if lo i ↑⟨nkd i, kd⟩ ≤ x.ofLp ⟨nkd i, kd⟩ ∧ x.ofLp ⟨nkd i, kd⟩ < hi i ↑⟨nkd i, kd⟩ then 1 else 0
        · obtain ⟨p, q, r|r⟩ := g _ kd; swap; /-> p : nlo (nL i) (nkd i) = nlo i (nkd i);  q : nhi (nR i) (nkd i) = nhi i (nkd i);  r : nkd i ≠ nkd i ∧ nhi (nL i) (nkd i) = nhi i (nkd i) ∧ nlo (nR i) (nkd i) = nlo i (nkd i) -/ omega
          --> p : nlo (nL i) (nkd i) = nlo i (nkd i);  q : nhi (nR i) (nkd i) = nhi i (nkd i)
          --> r : nkd i = nkd i ∧ nhi (nL i) (nkd i) = nlo (nR i) (nkd i)
          simp only [lo, hi, p, q, r.2] at A' B' ⊢
          --> A' : cx (nlo i (nkd i)) < cx (nlo (nR i) (nkd i));  B' : cx (nlo (nR i) (nkd i)) < cx (nhi i (nkd i))
          --> ⊢ ((if cx (nlo i (nkd i)) ≤ x.ofLp ⟨nkd i, kd⟩ ∧ x.ofLp ⟨nkd i, kd⟩ < cx (nlo (nR i) (nkd i)) then 1 else 0) + if cx (nlo (nR i) (nkd i)) ≤ x.ofLp ⟨nkd i, kd⟩ ∧ x.ofLp ⟨nkd i, kd⟩ < cx (nhi i (nkd i)) then 1 else 0) = if cx (nlo i (nkd i)) ≤ x.ofLp ⟨nkd i, kd⟩ ∧ x.ofLp ⟨nkd i, kd⟩ < cx (nhi i (nkd i)) then 1 else 0
          clear * - A' B'; grind
        --> k : Fin 3;  x✝ : k ∈ univ;  hk : k ≠ ⟨nkd i, kd⟩
        --> ⊢ (if lo (nL i) ↑k ≤ x.ofLp k ∧ x.ofLp k < hi (nL i) ↑k then 1 else 0) = if lo i ↑k ≤ x.ofLp k ∧ x.ofLp k < hi i ↑k then 1 else 0
        all_goals
          obtain ⟨p, q, r|r⟩ := g k k.2; exact (hk (Fin.ext r.1)).elim
          unfold lo hi; simp only [p, q, r.2.1, r.2.2]
      simp only [S, add_mul]; rw [integral_add (by fun_prop) (by fun_prop)]
      --> ⊢ (∫ (a : Space), bx (lo (nL i)) (hi (nL i)) a * F a) + ∫ (a : Space), bx (lo (nR i)) (hi (nR i)) a * F a ≤ D (nc1 i) - D (nc0 i)
      rw [c, d] at A; rw [e] at B; /-> A : ∫ (x : Space), bx (lo (nL i)) (hi (nL i)) x * F x ≤ D (nc0 (nR i)) - D (nc0 i);  B : ∫ (x : Space), bx (lo (nR i)) (hi (nR i)) x * F x ≤ D (nc1 i) - D (nc0 (nR i)) -/ linarith
    --> kd : ¬nkd i < 3
    have U (x) (h : x ∈ cuboid (fun k => lo i k) fun k => hi i k) : UU x ≤ nU i := by
      refine le_trans (sub_le_sub_right (slr fun k _ => ?_) _) ((h3 i hI).resolve_left kd)
      --> k : ℕ;  x✝ : k < nK
      --> ⊢ (we k - wc k) * wk k x ≤ max ((we k - wc k) * hk (WS k) (∑ d ∈ range 3, near (lo i d) (hi i d) (WX k d))) ((we k - wc k) * hk (WS k) (∑ d ∈ range 3, far (lo i d) (hi i d) (WX k d)))
      simp only [wk, cl, EuclideanSpace.real_norm_sq_eq, sum_range, PiLp.sub_apply, pt_ap]
      --> ⊢ (we k - wc k) * hk (WS k) (∑ x_1, (x.ofLp x_1 - WX k ↑x_1) ^ 2) ≤ max ((we k - wc k) * hk (WS k) (∑ i_1, near (lo i ↑i_1) (hi i ↑i_1) (WX k ↑i_1))) ((we k - wc k) * hk (WS k) (∑ i_1, far (lo i ↑i_1) (hi i ↑i_1) (WX k ↑i_1)))
      rcases le_total 0 (we k-wc k) with p|p
      --> p : 0 ≤ we k - wc k
      · exact le_max_of_le_left (mul_le_mul_of_nonneg_left (hk_le (WS_p k) (sum_le_sum fun d _ => near_le (h d))) p)
      --> p : we k - wc k ≤ 0
      · exact le_max_of_le_right (mul_le_mul_of_nonpos_left (hk_le (WS_p k) (sum_le_sum fun d _ => le_far (h d))) p)
    rcases (h4 i hI).resolve_left kd with ⟨a, b⟩|⟨a, b, c, d⟩
    --> a : nU i ≤ 0;  b : nc1 i = nc0 i
    · rw [b, sub_self, bx_int]; /-> ⊢ ∫ (x : Space) in cuboid (fun k => lo i ↑k) fun k => hi i ↑k, F x ≤ 0 -/ exact setIntegral_nonpos measurableSet_cuboid fun x h => neg x ((U x h).trans a)
    --> a : nc1 i = nc0 i + 1;  b : cnode (nc0 i) = i
    --> c : nU i / ∏ k ∈ range 3, (hi i k - lo i k) ≤ cd (nc0 i)
    --> d : ∀ k < 3, nU i / nom i ≤ (π / (hi i k - lo i k)) ^ 2
    have n : 0<nom i := by
      have : exp (-1.44*near (lo i 2) (hi i 2) 0) ≤ 1 := exp_le_one_iff.2 (by rw [neg_mul, neg_nonpos, near]; /-> ⊢ 0 ≤ 1.44 * max (max (lo i 2 - 0) (0 - hi i 2)) 0 ^ 2 -/ positivity)
      rw [nom]; /-> ⊢ 0 < eta / 2 - 0.1 * rexp (-1.44 * near (lo i 2) (hi i 2) 0) -/ linarith
    have P := mul_le_mul_of_nonneg_left (poin (h1 i hI) t d) n.le
    --> P : nom i * ((nU i / nom i * ∫ (x : Space), bx (lo i) (hi i) x * u x ^ 2) - (nU i / nom i / ∏ k ∈ range 3, (hi i k - lo i k)) * ip (bx (lo i) (hi i)) u ^ 2) ≤ nom i * ∫ (x : Space), bx (lo i) (hi i) x * gradSq u x
    simp only [mul_sub, ← mul_assoc, ← mul_div_assoc, mul_div_cancel_left₀ _ n.ne'] at P
    --> P : (nU i * …) - (nU i / ∏ k ∈ range 3, (hi i k - lo i k)) * ip (bx (lo i) (hi i)) u ^ 2 ≤ …
    have : ∫ x, bx (lo i) (hi i) x*F x ≤ ∫ x, (nU i*(bx (lo i) (hi i) x*u x^2)-nom i*(bx (lo i) (hi i) x*gradSq u x)) := by
      refine integral_mono (by fun_prop) (by fun_prop) fun x => ?_
      --> x : Space
      --> ⊢ bx (lo i) (hi i) x * F x ≤ nU i * (bx (lo i) (hi i) x * u x ^ 2) - nom i * (bx (lo i) (hi i) x * gradSq u x)
      simp only [bx, Set.indicator]; split_ifs with h; swap; /-> h : x ∉ cuboid (fun k => lo i ↑k) fun k => hi i ↑k  ⊢ 0 * F x ≤ nU i * (0 * u x ^ 2) - nom i * (0 * gradSq u x) -/ simp
      --> h : x ∈ cuboid (fun k => lo i ↑k) fun k => hi i ↑k
      --> ⊢ 1 x * F x ≤ nU i * (1 x * u x ^ 2) - nom i * (1 x * gradSq u x)
      simp only [Pi.one_apply, one_mul, F, nom, om]
      --> ⊢ UU x * u x ^ 2 - (eta / 2 - 0.1 * rexp (-1.44 * x.ofLp 2 ^ 2)) * gradSq u x ≤ nU i * u x ^ 2 - (eta / 2 - 0.1 * rexp (-1.44 * near (lo i 2) (hi i 2) 0)) * gradSq u x
      have := gsn u x; have := U x h; have : near (lo i 2) (hi i 2) 0 ≤ (x 2-0)^2 := near_le (h 2)
      gcongr ?_*_-(_-_*exp ?_)*_; /-> ⊢ -1.44 * x.ofLp 2 ^ 2 ≤ -1.44 * near (lo i 2) (hi i 2) 0 -/ linarith
    simp (disch := fun_prop) only [integral_sub, integral_const_mul] at this
    --> this : … ≤ (nU i * ∫ (a : Space), bx (lo i) (hi i) a * u a ^ 2) - nom i * ∫ (a : Space), bx (lo i) (hi i) a * gradSq u a
    simp only [D, a, sum_range_succ, add_sub_cancel_left, cell, b]; grw [← c]; /-> ⊢ … ≤ (nU i / ∏ k ∈ range 3, (hi i k - lo i k)) * ip (bx (lo i) (hi i)) u ^ 2 -/ linarith
  have := key nN (by omega)
  --> this : ∫ (x : Space), bx (lo nN) (hi nN) x * F x ≤ D (nc1 nN) - D (nc0 nN)
  simp only [r0, r1, D, sum_range_zero, sub_zero] at this
  --> this : ∫ (x : Space), bx (lo nN) (hi nN) x * F x ≤ ∑ j ∈ range nC, cd j * ip (cell j) u ^ 2
  refine le_trans (integral_mono f.integrable (by fun_prop) fun x => ?_) this
  --> x : Space  ⊢ UU x * u x ^ 2 - (eta / 2 - 0.1 * om x) * gradSq u x ≤ bx (lo nN) (hi nN) x * F x
  simp only [bx, Set.indicator]; split_ifs with h; /-> h : x ∈ cuboid (fun k => lo nN ↑k) fun k => hi nN ↑k  ⊢ UU x * u x ^ 2 - (eta / 2 - 0.1 * om x) * gradSq u x ≤ 1 x * F x -/ simp [F]
  --> h : x ∉ cuboid (fun k => lo nN ↑k) fun k => hi nN ↑k
  --> ⊢ UU x * u x ^ 2 - (eta / 2 - 0.1 * om x) * gradSq u x ≤ 0 * F x
  rw [zero_mul]; refine neg x (sub_nonpos.2 (le_trans (slr fun k hk => ?_) r2))
  --> k : ℕ;  hk : k < nK  ⊢ (we k - wc k) * wk k x ≤ |we k - wc k| * Numerics.hk (WS k) 10000
  refine mul_le_mul (le_abs_self _) (hk_le (WS_p k) ?_) (hk_pos (WS_p k) _).le (abs_nonneg _)
  --> ⊢ 10000 ≤ ‖x - pt (WX k)‖ ^ 2
  obtain ⟨d, hd⟩ := not_forall.1 h
  --> d : Fin 3;  hd : x.ofLp d ∉ Set.Ico ((fun k => lo nN ↑k) d) ((fun k => hi nN ↑k) d)
  obtain ⟨a, b⟩ := r3 k hk d d.2
  --> a : lo nN ↑d + 100 ≤ WX k ↑d;  b : WX k ↑d + 100 ≤ hi nN ↑d
  rw [EuclideanSpace.real_norm_sq_eq]; refine le_trans ?_ (single_le_sum (fun _ _ => sq_nonneg _) (mem_univ d))
  --> ⊢ 10000 ≤ (x - pt (WX k)).ofLp d ^ 2
  simp only [PiLp.sub_apply, pt_ap]; by_contra! c
  --> c : (x.ofLp d - WX k ↑d) ^ 2 < 10000  ⊢ False
  obtain ⟨_, _⟩ := abs_lt_of_sq_lt_sq' (c.trans_eq (by norm_num : _ = (100:ℝ)^2)) (by norm_num)
  --> left✝ : -100 < x.ofLp d - WX k ↑d;  right✝ : x.ofLp d - WX k ↑d < 100
  exact hd ⟨by simp only; linarith, by simp only; /-> ⊢ x.ofLp d < hi nN ↑d -/ linarith⟩
lemma cells (H : Ce.Facts) {u} (t : Trial u) : ∫ x, (UU x*u x^2-(eta/2-0.1*om x)*gradSq u x) ≤ ∑ j ∈ range nC, cd j*ip (cell j) u^2 := by
  obtain ⟨U, a⟩ := t.exists_approximates
  --> U : ℕ → Space → ℝ;  a : Approximates U u
  have w : Weight UU := by unfold UU; /-> ⊢ Weight fun x => ∑ k ∈ range nK, (we k - wc k) * wk k x - eta * kap -/ fun_prop
  rw [integral_sub (by fun_prop) (by fun_prop)]
  --> ⊢ (∫ (a : Space), UU a * u a ^ 2) - ∫ (a : Space), (eta / 2 - 0.1 * om a) * gradSq u a ≤ …
  refine le_of_tendsto_of_tendsto' ((a.value.sq.integral_mul w).sub (a.gradSq.integral_mul (by fun_prop))) (tendsto_finsetSum _ fun j _ => ((a.value.integral_mul (bx_r _ _).weight).pow 2).const_mul _) fun n => ?_
  --> n : ℕ
  --> ⊢ (∫ (x : Space), UU x * U n x ^ 2) - ∫ (x : Space), (eta / 2 - 0.1 * om x) * gradSq (U n) x ≤ ∑ c ∈ range nC, cd c * (∫ (x : Space), bx (lo (cnode c)) (hi (cnode c)) x * U n x) ^ 2
  have := a.test n
  --> this : Test (U n)
  rw [← integral_sub (by fun_prop) (by fun_prop)]; /-> ⊢ ∫ (a : Space), UU a * U n a ^ 2 - (eta / 2 - 0.1 * om a) * gradSq (U n) a ≤ … -/ exact cells0 H this
lemma cl_sm (s P) : Differentiable ℝ (cl s P) := by
  rw [cl_eq]; /-> ⊢ Differentiable ℝ fun x => hk s 0 * rexp (-(1 / s) * ‖x - P‖ ^ 2) -/ exact ((((differentiable_id.sub_const P).norm_sq ℝ).const_mul _).exp).const_mul _
lemma cl_gto (s P) : cl s P = fun x => hk s 0*gto (1/s) P 0 x := by rw [cl_eq]; /-> ⊢ (fun x => hk s 0 * rexp (-(1 / s) * ‖x - P‖ ^ 2)) = fun x => hk s 0 * gto (1 / s) P 0 x -/ simp [gto]
lemma dcl {s t b : ℝ} (hs : 0<s) (ht : 0<t) (hb : 0≤b) (X Y) (d : Fin 3) :
    ∫ x : Space, exp (-b*x 2^2)*(pd (unit d) (cl s (pt X)) x*pd (unit d) (cl t (pt Y)) x) =
    4/(s*t)*hk s 0*hk t 0*∏ k ∈ range 3, dd3 s t (X k) (Y k) (if k=2 then b else 0) (if k=d.val then 1 else 0) := by
  have e (s X x) : pd (unit d) (cl s (pt X)) x = -2/s*hk s 0*∏ k : Fin 3, Gaussian.line (1/s) (X k) (if k.val=d.val then 1 else 0) (x k) := by
    rw [cl_gto, pd_const_mul, pd_gto]
    --> ⊢ hk s 0 * (fun x => ↑(0 d) * gto (1 / s) (pt X) (Function.update 0 d (0 d - 1)) x - 2 * (1 / s) * gto (1 / s) (pt X) (Function.update 0 d (0 d + 1)) x) x = …
    simp [gto_eq_prod, Function.update_apply, Fin.ext_iff]; /-> ⊢ -(hk s 0 * (2 * s⁻¹ * ∏ x_1, Gaussian.line s⁻¹ (X ↑x_1) (if ↑x_1 = ↑d then 1 else 0) (x.ofLp x_1))) = -2 / s * hk s 0 * ∏ x_1, Gaussian.line s⁻¹ (X ↑x_1) (if ↑x_1 = ↑d then 1 else 0) (x.ofLp x_1) -/ ring
  have f (k : ℕ) (A B i) := Gaussian.line_triple (a := 1/s) (b := 1/t) (c := if k=2 then b else 0) (A := A) (B := B) (C := 0) (i := i) (j := i) (k := 0) (by split_ifs <;> positivity)
  --> f : ∀ (k : ℕ) (A B : ℝ) (i : ℕ), ∫ (x : ℝ), Gaussian.line (if k = 2 then b else 0) 0 0 x * (Gaussian.line (1 / s) A i x * Gaussian.line (1 / t) B i x) = qm_triple (1 / s) A i (1 / t) B i (if k = 2 then b else 0) 0 0
  simp only [dd3, ← f, prod_range]; rw [← integral_prod_coord, ← integral_const_mul]
  --> ⊢ … = ∫ (a : Space), 4 / (s * t) * hk s 0 * hk t 0 * ∏ k, Gaussian.line (if ↑k = 2 then b else 0) 0 0 (a.ofLp k) * (Gaussian.line (1 / s) (X ↑k) (if ↑k = ↑d then 1 else 0) (a.ofLp k) * Gaussian.line (1 / t) (Y ↑k) (if ↑k = ↑d then 1 else 0) (a.ofLp k))
  congr 1; ext x; simp only [e, prod_mul_distrib]
  --> x : Space  ⊢ (long)
  rw [show ∏ k : Fin 3, Gaussian.line (if k.val=2 then b else 0) 0 0 (x k) = exp (-b*x 2^2) by simp [Fin.prod_univ_three, Gaussian.line]]; ring
end W
end
end

-- Module Wl
section
noncomputable section
namespace W
open QM Real Finset Numerics Filter Topology
def mir (y : Space) : Space := !₂[y 0, y 1, -y 2]
lemma nmir (x y : Space) : ‖x-mir y‖^2 = (x 0-y 0)^2+(x 1-y 1)^2+(x 2+y 2)^2 := by simp [nsq, mir]
lemma neq {x y : Space} (h : ‖x‖^2=‖y‖^2) : ‖x‖=‖y‖ := (sq_eq_sq₀ (norm_nonneg _) (norm_nonneg _)).1 h
lemma mir_c (x y : Space) : ‖x-mir y‖=‖y-mir x‖ := neq (by simp only [nmir]; ring)
lemma mir_m (x y : Space) : ‖mir x-mir y‖=‖x-y‖ := neq (by simp [nsq, mir]; ring)
lemma mir_s {x : Space} (h : 0<x 2) : ‖x-mir x‖=2*x 2 := (sq_eq_sq₀ (norm_nonneg _) (by positivity)).1 (by rw [nmir]; ring)
lemma mir_ge (x y : Space) : x 2+y 2 ≤ ‖x-mir y‖ := le_of_sq_le_sq (by rw [nmir]; exact le_add_of_nonneg_left (by positivity)) (norm_nonneg _)
lemma nuc : nuclei = nucleiOf 5 NZ NX := rfl
lemma nuc_z (a) : 0<pt (NX a) 2 := by simp [NX]; /-> ⊢ 0 < if a = 0 then 5.95 else if a = 1 then 5.95 else if a = 2 then 2.5 else if a = 3 then 9.4 else 5.95 -/ split_ifs <;> norm_num
lemma nuc_s (f : ℝ × Space → ℝ) : (nuclei.map f).sum = ∑ a ∈ range 5, f (NZ a, pt (NX a)) := by rw [nuc, sum_nucleiOf]; /-> ⊢ ∑ a ∈ range 5, f (NZ a, !₂[NX a 0, NX a 1, NX a 2]) = ∑ a ∈ range 5, f (NZ a, pt (NX a)) -/ rfl
def chs : Finset (ℕ ⊕ Fin 18) := (range 5).disjSum univ
def chq : ℕ ⊕ Fin 18 → ℝ := Sum.elim NZ fun _ => -1
def chp (x : Config 18) : ℕ ⊕ Fin 18 → Space := Sum.elim (fun a => pt (NX a)) x
lemma img (x : Config 18) : imageEnergy nuclei x = -(∑ a ∈ chs, ∑ b ∈ chs, chq a*(1/‖chp x a-mir (chp x b)‖)*chq b)/2 := by
  simp only [imageEnergy, List.map_append, List.sum_append, nuc_s, List.map_ofFn, List.sum_ofFn, Function.comp, chs, sum_disjSum, chq, chp, Sum.elim_inl, Sum.elim_inr, mir, neg_add, ← sum_neg_distrib]
  congr 2 <;> refine sum_congr rfl fun _ _ => ?_ <;> congr 1 <;> sc
lemma lapl {Z : ℝ} (h : 0<Z) (D : ℝ) : IntegrableOn (fun k => exp (-Z*k)*cos (D*k)) (Set.Ioi 0) ∧ ∫ k in Set.Ioi 0, exp (-Z*k)*cos (D*k) = Z/(Z^2+D^2) := by
  have a : (⟨-Z,D⟩ : ℂ).re<0 := by simpa
  have i := integrableOn_exp_mul_complex_Ioi a 0
  --> i : IntegrableOn (fun x => Complex.exp ({ re := -Z, im := D } * ↑x)) (Set.Ioi 0) volume
  have e := integral_re i; rw [integral_exp_mul_complex_Ioi a] at e
  --> e : ∫ (x : ℝ) in Set.Ioi 0, RCLike.re (Complex.exp ({ re := -Z, im := D } * ↑x)) = RCLike.re (-Complex.exp ({ re := -Z, im := D } * ↑0) / { re := -Z, im := D })
  exact ⟨by simpa [Complex.exp_re, IntegrableOn] using i.re, by simpa [Complex.exp_re, Complex.div_re, sq] using e⟩
lemma cauc {Z r : ℝ} (a b : ℝ) (h : 0<Z) (hr : 0<r) (e : r^2=a^2+b^2+Z^2) : ∫ s, Z/(Z^2*(1+s^2)+(a+b*s)^2) = π/r := by
  have (s : ℝ) : Z/(Z^2*(1+s^2)+(a+b*s)^2) = (Z^2+b^2)/(Z*r^2)*(1+((Z^2+b^2)/(Z*r)*(s+a*b/(Z^2+b^2)))^2)⁻¹ := by
    field_simp; rw [e]; /-> ⊢ Z ^ 2 * (a ^ 2 + b ^ 2 + Z ^ 2) + (s * (Z ^ 2 + b ^ 2) + a * b) ^ 2 = (Z ^ 2 * (1 + s ^ 2) + (a + s * b) ^ 2) * (Z ^ 2 + b ^ 2) -/ ring
  simp only [this, integral_const_mul]
  --> ⊢ (Z ^ 2 + b ^ 2) / (Z * r ^ 2) * ∫ (a_1 : ℝ), (1 + ((Z ^ 2 + b ^ 2) / (Z * r) * (a_1 + a * b / (Z ^ 2 + b ^ 2))) ^ 2)⁻¹ = π / r
  rw [integral_add_right_eq_self (fun s => (1+((Z^2+b^2)/(Z*r)*s)^2)⁻¹), Measure.integral_comp_mul_left (fun s => (1+s^2)⁻¹), integral_univ_inv_one_add_sq, abs_of_pos (by positivity), smul_eq_mul]; /-> ⊢ (Z ^ 2 + b ^ 2) / (Z * r ^ 2) * (((Z ^ 2 + b ^ 2) / (Z * r))⁻¹ * π) = π / r -/ field_simp
lemma ssi {ι} (I : Finset ι) (q : ι → ℝ) {μ : Measure ℝ} {F : ι → ι → ℝ → ℝ} (i : ∀ a b, Integrable (F a b) μ) (h : ∀ s, 0 ≤ ∑ a ∈ I, ∑ b ∈ I, q a*F a b s*q b) : 0 ≤ ∑ a ∈ I, ∑ b ∈ I, q a*(∫ s, F a b s ∂μ)*q b := by
  refine (integral_nonneg (μ := μ) h).trans_eq ?_
  --> ⊢ ∫ (x : ℝ), ∑ a ∈ I, ∑ b ∈ I, q a * F a b x * q b ∂μ = ∑ a ∈ I, ∑ b ∈ I, (q a * ∫ (s : ℝ), F a b s ∂μ) * q b
  have j (a b) := ((i a b).const_mul (q a)).mul_const (q b)
  --> j : ∀ (a b : ι), Integrable (fun x => q a * F a b x * q b) μ
  rw [integral_finsetSum _ fun a _ => integrable_finsetSum _ fun b _ => j a b]
  --> ⊢ ∑ i ∈ I, ∫ (a : ℝ), ∑ i_1 ∈ I, q i * F i i_1 a * q i_1 ∂μ = …
  simp only [integral_finsetSum _ fun b _ => j _ b, integral_mul_const, integral_const_mul]
lemma refl_pos {ι} (I : Finset ι) (q : ι → ℝ) (p : ι → Space) (h : ∀ a, 0<p a 2) : 0 ≤ ∑ a ∈ I, ∑ b ∈ I, q a*(1/‖p a-mir (p b)‖)*q b := by
  have z (a b) := add_pos (h a) (h b)
  --> z : ∀ (a b : ι), 0 < (p a).ofLp 2 + (p b).ofLp 2
  have r (a b) := (z a b).trans_le (mir_ge _ _)
  --> r : ∀ (a b : ι), 0 < ‖p a - mir (p b)‖
  have c (a b) := cauc _ _ (z a b) (r a b) (nmir _ _)
  --> c : ∀ (a b : ι), ∫ (s : ℝ), ((p a).ofLp 2 + (p b).ofLp 2) / (((p a).ofLp 2 + (p b).ofLp 2) ^ 2 * (1 + s ^ 2) + ((p a).ofLp 0 - (p b).ofLp 0 + ((p a).ofLp 1 - (p b).ofLp 1) * s) ^ 2) = π / ‖p a - mir (p b)‖
  have := ssi I q (fun a b => Integrable.of_integral_ne_zero ((c a b).trans_ne (div_pos pi_pos (r a b)).ne')) fun s => by
    --> s : ℝ
    --> ⊢ 0 ≤ ∑ a ∈ I, ∑ b ∈ I, q a * (((p a).ofLp 2 + (p b).ofLp 2) / (((p a).ofLp 2 + (p b).ofLp 2) ^ 2 * (1 + s ^ 2) + ((p a).ofLp 0 - (p b).ofLp 0 + ((p a).ofLp 1 - (p b).ofLp 1) * s) ^ 2)) * q b
    have w : 0<√(1+s^2) := by positivity
    have l (a b) := lapl (mul_pos w (z a b)) ((p a 0+p a 1*s)-(p b 0+p b 1*s))
    have := ssi I q (fun a b => (l a b).1) fun k => by
      --> k : ℝ
      --> ⊢ 0 ≤ ∑ a ∈ I, ∑ b ∈ I, q a * (rexp (-(√(1 + s ^ 2) * ((p a).ofLp 2 + (p b).ofLp 2)) * k) * cos (((p a).ofLp 0 + (p a).ofLp 1 * s - ((p b).ofLp 0 + (p b).ofLp 1 * s)) * k)) * q b
      refine (add_nonneg (mul_self_nonneg (∑ a ∈ I, q a*exp (-(√(1+s^2)*p a 2)*k)*cos ((p a 0+p a 1*s)*k))) (mul_self_nonneg (∑ a ∈ I, q a*exp (-(√(1+s^2)*p a 2)*k)*sin ((p a 0+p a 1*s)*k)))).trans_eq ?_
      simp only [sum_mul_sum, ← sum_add_distrib, sub_mul, cos_sub, mul_add, neg_add, add_mul, exp_add]; sc
    --> this : 0 ≤ ∑ a ∈ I, ∑ b ∈ I, (q a * ∫ (s_1 : ℝ) in Set.Ioi 0, rexp (-(√(1 + s ^ 2) * ((p a).ofLp 2 + (p b).ofLp 2)) * s_1) * cos (((p a).ofLp 0 + (p a).ofLp 1 * s - ((p b).ofLp 0 + (p b).ofLp 1 * s)) * s_1) ∂volume) * q b
    simp only [(l _ _).2, mul_pow, sq_sqrt (by positivity : 0 ≤ 1+s^2)] at this
    --> this : 0 ≤ ∑ x ∈ I, ∑ x_1 ∈ I, q x * (√(1 + s ^ 2) * ((p x).ofLp 2 + (p x_1).ofLp 2) / ((1 + s ^ 2) * ((p x).ofLp 2 + (p x_1).ofLp 2) ^ 2 + ((p x).ofLp 0 + (p x).ofLp 1 * s - ((p x_1).ofLp 0 + (p x_1).ofLp 1 * s)) ^ 2)) * q x_1
    refine nonneg_of_mul_nonneg_right (this.trans_eq ?_) w; sn; sc
  --> this : 0 ≤ ∑ a ∈ I, ∑ b ∈ I, (q a * ∫ (s : ℝ), ((p a).ofLp 2 + (p b).ofLp 2) / (((p a).ofLp 2 + (p b).ofLp 2) ^ 2 * (1 + s ^ 2) + ((p a).ofLp 0 - (p b).ofLp 0 + ((p a).ofLp 1 - (p b).ofLp 1) * s) ^ 2) ∂volume) * q b
  simp only [c] at this
  --> this : 0 ≤ ∑ x ∈ I, ∑ x_1 ∈ I, q x * (π / ‖p x - mir (p x_1)‖) * q x_1
  refine nonneg_of_mul_nonneg_right (this.trans_eq ?_) pi_pos; sn; /-> ⊢ ∑ x ∈ I, ∑ x_1 ∈ I, q x * (π / ‖p x - mir (p x_1)‖) * q x_1 = ∑ x ∈ I, ∑ i ∈ I, π * (q x * (1 / ‖p x - mir (p i)‖) * q i) -/ sc
lemma chp_z {x : Config 18} (h : ∀ i, 0<x i 2) (a) : 0<chp x a 2 := by cases a; exact nuc_z _; /-> val✝ : Fin 18  ⊢ 0 < (chp x (Sum.inr val✝)).ofLp 2 -/ exact h _
lemma img_le {x : Config 18} (h : ∀ i, 0<x i 2) : imageEnergy nuclei x ≤ 0 := by
  rw [img]; /-> ⊢ (-∑ a ∈ chs, ∑ b ∈ chs, chq a * (1 / ‖chp x a - mir (chp x b)‖) * chq b) / 2 ≤ 0 -/ linarith [refl_pos chs chq _ (chp_z h)]
variable {ψ : Config 18 → ℝ}
def Ins (ψ : Config 18 → ℝ) : Prop := ∀ x, ψ x ≠ 0 → ∀ i, 0<x i 2
lemma lin2 (x : Config 18) (t : ℝ) (i j k) : (x+t • unitOf i k) j 2 = x j 2+if j=i then (if k=2 then t else 0) else 0 := by
  by_cases h : j=i <;> simp [unitOf, unit, h, eq_comm]
lemma iz (t : Test ψ) (h : Ins ψ) (i) : Integrable fun x => ψ x^2/x i 2 := by
  obtain ⟨K, k⟩ := t.trial.weighted 0
  --> K : NNReal;  k : LipschitzWith K fun x => (1 + ‖x‖) ^ 0 * ψ x
  simp only [pow_zero, one_mul] at k
  --> k : LipschitzWith K fun x => ψ x
  have m := t.trial.rapid.measurable
  --> m : Measurable ψ
  have : Slow fun x => ψ x/x i 2 := .of_bounded (by fun_prop) (K*‖unitOf i 2‖) fun x => by
    --> x : Config 18  ⊢ |ψ x / (x i).ofLp 2| ≤ ↑K * ‖unitOf i 2‖
    by_cases z : ψ x=0; simp [z]; /-> z : ψ x = 0  ⊢ 0 ≤ ↑K * ‖unitOf i 2‖ -/ positivity
    --> z : ¬ψ x = 0
    have e : ψ (x+(-x i 2) • unitOf i 2)=0 := by by_contra c; have := h _ c i; rw [lin2] at this; /-> c : ¬ψ (x + -(x i).ofLp 2 • unitOf i 2) = 0;  this : 0 < (x i).ofLp 2 + if i = i then if 2 = 2 then -(x i).ofLp 2 else 0 else 0  ⊢ False -/ simp at this
    have := k.dist_le_mul x (x+(-x i 2) • unitOf i 2)
    --> this : dist (ψ x) (ψ (x + -(x i).ofLp 2 • unitOf i 2)) ≤ ↑K * dist x (x + -(x i).ofLp 2 • unitOf i 2)
    rw [e, dist_self_add_right, norm_smul] at this; simp at this
    --> this : |ψ x| ≤ ↑K * (|(x i).ofLp 2| * ‖unitOf i 2‖)
    rw [abs_div, div_le_iff₀ (abs_pos.2 (h x z i).ne')]; /-> ⊢ |ψ x| ≤ ↑K * ‖unitOf i 2‖ * |(x i).ofLp 2| -/ linarith
  exact (t.trial.rapid.mul_slow this).integrable.congr (.of_forall fun x => by ring)
lemma img_i (t : Test ψ) (h : Ins ψ) : Integrable fun x => imageEnergy nuclei x*ψ x^2 := by
  have m := t.trial.rapid.measurable
  --> m : Measurable ψ
  have c (a) : Continuous fun x => chp x a := by cases a <;> simp only [chp, Sum.elim_inl, Sum.elim_inr] <;> fun_prop
  have k (a b) : Integrable fun x => ψ x^2/‖chp x a-mir (chp x b)‖ := by
    have i : Integrable fun x => ψ x^2/chp x a 2 := by
      cases a; simp only [chp, Sum.elim_inl]; fun_prop; /-> val✝ : Fin 18  ⊢ Integrable (fun x => ψ x ^ 2 / (chp x (Sum.inr val✝)).ofLp 2) volume -/ exact iz t h _
    have := c a; have := c b
    --> this✝ : Continuous fun x => chp x a;  this : Continuous fun x => chp x b
    refine i.mono' (Measurable.aestronglyMeasurable ((m.pow_const 2).div (Continuous.measurable (by unfold mir; fun_prop)))) (.of_forall fun x => ?_)
    --> x : Config 18  ⊢ ‖ψ x ^ 2 / ‖chp x a - mir (chp x b)‖‖ ≤ ψ x ^ 2 / (chp x a).ofLp 2
    by_cases z : ψ x=0; /-> z : ψ x = 0 -/ simp [z]
    --> z : ¬ψ x = 0
    have := chp_z (h x z)
    --> this : ∀ (a : ℕ ⊕ Fin 18), 0 < (chp x a).ofLp 2
    rw [norm_of_nonneg (by positivity)]; /-> ⊢ ψ x ^ 2 / ‖chp x a - mir (chp x b)‖ ≤ ψ x ^ 2 / (chp x a).ofLp 2 -/ exact div_le_div_of_nonneg_left (sq_nonneg _) (this a) (by linarith [this b, mir_ge (chp x a) (chp x b)])
  refine (integrable_finsetSum chs fun a _ => integrable_finsetSum chs fun b _ => (k a b).const_mul (-chq a*chq b/2)).congr (.of_forall fun x => ?_)
  --> x : Config 18
  --> ⊢ (fun a => ∑ i ∈ chs, ∑ i_1 ∈ chs, -chq i * chq i_1 / 2 * (ψ a ^ 2 / ‖chp a i - mir (chp a i_1)‖)) x = … x
  simp only [img, ← sum_neg_distrib]; sn; /-> ⊢ ∑ i ∈ chs, ∑ i_1 ∈ chs, -chq i * chq i_1 / 2 * (ψ x ^ 2 / ‖chp x i - mir (chp x i_1)‖) = ∑ x_1 ∈ chs, ∑ i ∈ chs, -(chq x_1 * (1 / ‖chp x x_1 - mir (chp x i)‖) * chq i) / 2 * ψ x ^ 2 -/ sc
lemma wall (t : Test ψ) (h : Ins ψ) (i) : 1.2*∫ x, om (x i)*(ψ x^2/x i 2) ≤ ∫ x, om (x i)*(pd (unitOf i 2) ψ x*pd (unitOf i 2) ψ x) := by
  have o (x) : 0<om x := exp_pos _
  have tz (ε) (e : 0<ε) : Tempered fun x : Config 18 => (max (x i 2) 0+ε)⁻¹ := Tempered.inv (by fun_prop) e fun x => by simp
  have a (ε) (e : 0<ε) : (1.2-1.44*ε)*∫ x, om (x i)*(max (x i 2) 0+ε)⁻¹*ψ x^2 ≤ ∫ x, om (x i)*(pd (unitOf i 2) ψ x*pd (unitOf i 2) ψ x) := by
    let F (x : Config 18) := om (x i)*(max (x i 2) 0+ε)⁻¹
    have f : Tempered F := Tempered.mul (by fun_prop) (tz ε e)
    have b := by_parts f (g := fun x => ψ x*ψ x) (by fun_prop) (unitOf i 2)
    --> b : ∫ (x : Config 18), F x * pd (unitOf i 2) (fun x => ψ x * ψ x) x = -∫ (x : Config 18), pd (unitOf i 2) F x * (ψ x * ψ x)
    have d := t.smooth.differentiable (by simp)
    --> d : Differentiable ℝ ψ
    simp only [pd_mul (d _) (d _)] at b
    --> b : ∫ (x : Config 18), F x * (pd (unitOf i 2) ψ x * ψ x + ψ x * pd (unitOf i 2) ψ x) = …
    have : ∫ x, (1.2-1.44*ε)*(F x*ψ x^2) ≤ ∫ x, (om (x i)*(pd (unitOf i 2) ψ x*pd (unitOf i 2) ψ x)-(F x*(pd (unitOf i 2) ψ x*ψ x+ψ x*pd (unitOf i 2) ψ x)+pd (unitOf i 2) F x*(ψ x*ψ x))/2) := by
      refine integral_mono_ae (by fun_prop) (by fun_prop) ?_
      --> ⊢ (fun x => (1.2 - 1.44 * ε) * (F x * ψ x ^ 2)) ≤ᵐ[volume] fun x => …
      filter_upwards [f.ae_differentiableAt] with x df
      --> x : Config 18;  df : DifferentiableAt ℝ F x  ⊢ (1.2 - 1.44 * ε) * (F x * ψ x ^ 2) ≤ …
      by_cases z : ψ x=0; simp [z]; /-> z : ψ x = 0  ⊢ 0 ≤ om (x i) * (pd (unitOf i 2) ψ x * pd (unitOf i 2) ψ x) -/ exact mul_nonneg (o _).le (mul_self_nonneg _)
      --> z : ¬ψ x = 0
      have z := h x z i
      --> z : 0 < (x i).ofLp 2
      have l := (hasDerivAt_id' (0:ℝ)).const_add (x i 2)
      --> l : HasDerivAt (fun x_1 => (x i).ofLp 2 + x_1) 1 0
      rw [pd_of_line df ((((l.fun_pow 2).const_mul (-1.44)).exp.fun_mul ((l.add_const ε).fun_inv (by positivity))).congr_of_eventuallyEq (by
        --> ⊢ (fun t => F (x + t • unitOf i 2)) =ᶠ[𝓝 0] fun i_1 => rexp (-1.44 * ((x i).ofLp 2 + i_1) ^ 2) * ((x i).ofLp 2 + i_1 + ε)⁻¹
        filter_upwards [lt_mem_nhds (neg_neg_of_pos z)] with s hs
        --> s : ℝ;  hs : -(x i).ofLp 2 < s
        --> ⊢ F (x + s • unitOf i 2) = rexp (-1.44 * ((x i).ofLp 2 + s) ^ 2) * ((x i).ofLp 2 + s + ε)⁻¹
        simp only [F, om, lin2, if_true]; /-> ⊢ … * (max ((x i).ofLp 2 + s) 0 + ε)⁻¹ = rexp (-1.44 * ((x i).ofLp 2 + s) ^ 2) * ((x i).ofLp 2 + s + ε)⁻¹ -/ rw [max_eq_left (by linarith)]))]
      --> ⊢ (1.2 - 1.44 * ε) * (F x * ψ x ^ 2) ≤ … - (… + (rexp (-1.44 * ((x i).ofLp 2 + 0) ^ 2) * (-1.44 * (↑2 * ((x i).ofLp 2 + 0) ^ (2 - 1) * 1)) * ((x i).ofLp 2 + 0 + ε)⁻¹ + rexp (-1.44 * ((x i).ofLp 2 + 0) ^ 2) * (-1 / ((x i).ofLp 2 + 0 + ε) ^ 2)) * (ψ x * ψ x)) / 2
      simp only [add_zero, F, max_eq_left z.le]; rw [← om, ← sub_nonneg]
      --> ⊢ 0 ≤ … - (om (x i) * ((x i).ofLp 2 + ε)⁻¹ * … + (om (x i) * (-1.44 * (↑2 * (x i).ofLp 2 ^ (2 - 1) * 1)) * ((x i).ofLp 2 + ε)⁻¹ + om (x i) * (-1 / ((x i).ofLp 2 + ε) ^ 2)) * (ψ x * ψ x)) / 2 - (1.2 - 1.44 * ε) * (om (x i) * ((x i).ofLp 2 + ε)⁻¹ * ψ x ^ 2)
      have := o (x i)
      --> this : 0 < om (x i)
      refine (show 0 ≤ om (x i)*((pd (unitOf i 2) ψ x-ψ x/(2*(x i 2+ε)))^2+(ψ x*(1.2-1/(2*(x i 2+ε))))^2) by positivity).trans_eq ?_
      --> ⊢ om (x i) * ((pd (unitOf i 2) ψ x - ψ x / (2 * ((x i).ofLp 2 + ε))) ^ 2 + (ψ x * (1.2 - 1 / (2 * ((x i).ofLp 2 + ε)))) ^ 2) = …
      norm_num; field_simp; /-> ⊢ ((pd (unitOf i 2) ψ x * 2 * ((x i).ofLp 2 + ε) - ψ x) ^ 2 * 5 ^ 2 + ψ x ^ 2 * (2 * ((x i).ofLp 2 + ε) * 6 - 5) ^ 2) * 25 = 2 * 5 * (5 * (pd (unitOf i 2) ψ x ^ 2 * 2 * ((x i).ofLp 2 + ε) ^ 2 * 25 - ψ x * (pd (unitOf i 2) ψ x * ((x i).ofLp 2 + ε) * (1 + 1) * 25 + ψ x * (-(2 * (x i).ofLp 2 * ((x i).ofLp 2 + ε) * 36) + -25))) - ψ x ^ 2 * 2 * ((x i).ofLp 2 + ε) * (6 * 25 - ε * 5 * 36)) -/ ring
    simp (disch := fun_prop) only [integral_const_mul, integral_sub, integral_div, integral_add] at this
    --> this : (1.2 - 1.44 * ε) * ∫ (a : Config 18), F a * ψ a ^ 2 ≤ (∫ (a : Config 18), om (a i) * (pd (unitOf i 2) ψ a * pd (unitOf i 2) ψ a)) - ((∫ (a : Config 18), F a * (pd (unitOf i 2) ψ a * ψ a + ψ a * pd (unitOf i 2) ψ a)) + ∫ (a : Config 18), pd (unitOf i 2) F a * (ψ a * ψ a)) / 2
    change _*∫ x, F x*ψ x^2 ≤ _; /-> ⊢ (1.2 - 1.44 * ε) * ∫ (x : Config 18), F x * ψ x ^ 2 ≤ … -/ linarith
  refine le_of_tendsto (x := 𝓝[>] 0) (Tendsto.mul ((Continuous.tendsto' (by fun_prop) _ _ (by simp)).mono_left nhdsWithin_le_nhds) ?_) (eventually_nhdsWithin_of_forall a)
  --> ⊢ Tendsto (fun x => ∫ (x_1 : Config 18), om (x_1 i) * (max ((x_1 i).ofLp 2) 0 + x)⁻¹ * ψ x_1 ^ 2) (𝓝[>] 0) (𝓝 (∫ (x : Config 18), om (x i) * (ψ x ^ 2 / (x i).ofLp 2)))
  refine tendsto_integral_filter_of_dominated_convergence _ (.of_forall fun ε => Measurable.aestronglyMeasurable (by have := t.trial.rapid.measurable; unfold om; fun_prop)) (eventually_nhdsWithin_of_forall fun ε (e : 0<ε) => .of_forall fun x => ?_) (iz t h i) (.of_forall fun x => ?_)
  --> ε : ℝ;  e : 0 < ε;  x : Config 18
  --> ⊢ ‖om (x i) * (max ((x i).ofLp 2) 0 + ε)⁻¹ * ψ x ^ 2‖ ≤ ψ x ^ 2 / (x i).ofLp 2
  all_goals by_cases z : ψ x=0; simp [z]; have z := h x z i; simp only [max_eq_left z.le]
  --> z✝ : ¬ψ x = 0;  z : 0 < (x i).ofLp 2
  --> ⊢ ‖om (x i) * ((x i).ofLp 2 + ε)⁻¹ * ψ x ^ 2‖ ≤ ψ x ^ 2 / (x i).ofLp 2
  · have := o (x i); rw [norm_of_nonneg (by positivity), div_eq_inv_mul]; grw [om_le]; rw [one_mul]; gcongr; /-> this : 0 < om (x i)  ⊢ (x i).ofLp 2 ≤ (x i).ofLp 2 + ε -/ linarith
  --> z✝ : ¬ψ x = 0;  z : 0 < (x i).ofLp 2
  --> ⊢ Tendsto (fun n => om (x i) * ((x i).ofLp 2 + n)⁻¹ * ψ x ^ 2) (𝓝[>] 0) (𝓝 (om (x i) * (ψ x ^ 2 / (x i).ofLp 2)))
  · have : ContinuousAt (fun ε => om (x i)*(x i 2+ε)⁻¹*ψ x^2) 0 := by fun_prop (disch := positivity)
    convert this.tendsto.mono_left nhdsWithin_le_nhds using 2; /-> ⊢ om (x i) * (ψ x ^ 2 / (x i).ofLp 2) = om (x i) * ((x i).ofLp 2 + 0)⁻¹ * ψ x ^ 2 -/ ring
abbrev SS := aboveSurface 0.4 18 9 nuclei
abbrev MM := molecule 18 9 nuclei
lemma SS_e (t : Test ψ) (h : Ins ψ) : SS.energy ψ = MM.energy ψ+0.4*∫ x, imageEnergy nuclei x*ψ x^2 := by
  have := Weight.molecule (N := 18) 9 nuclei
  --> this : Weight (molecule 18 9 nuclei).potential
  rw [← integral_const_mul, Particles.energy, Particles.energy, ← integral_add (by fun_prop) ((img_i t h).const_mul _)]
  --> ⊢ ∫ (x : Fin 18 → Space), kinetic SS.mass ψ x + SS.potential x * ψ x ^ 2 = ∫ (a : Fin 18 → Space), kinetic MM.mass ψ a + MM.potential a * ψ a ^ 2 + 0.4 * (imageEnergy nuclei a * ψ a ^ 2)
  congr 1; ext x; simp only [SS, aboveSurface, Particles.confine, Particles.restrict, Particles.perturb]; /-> x : Fin 18 → Space  ⊢ kinetic (molecule 18 9 nuclei).mass ψ x + ((molecule 18 9 nuclei).potential x + 0.4 * imageEnergy nuclei x) * ψ x ^ 2 = kinetic MM.mass ψ x + MM.potential x * ψ x ^ 2 + 0.4 * (imageEnergy nuclei x * ψ x ^ 2) -/ ring
lemma fin {L U : ℝ} (lo : ∀ ψ, Test ψ → Pauli 9 ψ → Ins ψ → ∫ x, ψ x^2=1 → L ≤ SS.energy ψ)
    (up : ∃ ψ, Trial ψ ∧ Pauli 9 ψ ∧ Ins ψ ∧ MM.energy ψ<U*∫ x, ψ x^2) : Claim L ∧ ¬Claim U := by
  obtain ⟨φ, t, p, i, e⟩ := up
  --> φ : (Fin 18 → Space) → ℝ;  t : Trial φ;  p : Pauli 9 φ;  i : Ins φ
  --> e : MM.energy φ < U * ∫ (x : Fin 18 → Space), φ x ^ 2
  have ad := admits_confined (region := {r | 0<r 2}) t p i
  --> ad : Admits (fun φ => Pauli 9 φ ∧ ∀ (x : Config 18), φ x ≠ 0 → ∀ (i : Fin 18), x i ∈ {r | 0 < r.ofLp 2}) φ
  let S := MM.confine {r | 0<r 2}
  have pos : 0<∫ x, φ x^2 := by
    refine (integral_nonneg fun x => sq_nonneg (φ x)).lt_of_ne fun z => ?_
    --> z : 0 = ∫ (x : Fin 18 → Space), φ x ^ 2  ⊢ False
    obtain ⟨E, b⟩ := (regular_molecule 18 9 nuclei).bounded
    --> E : ℝ;  b : AtLeast (molecule 18 9 nuclei) E
    have := b.admits (Weight.molecule _ _) ((smoothable_pauli 9).admits t p)
    --> this : E * ∫ (x : Config 18), φ x ^ 2 ≤ (molecule 18 9 nuclei).energy φ
    rw [← z] at this e; /-> e : MM.energy φ < U * 0;  this : E * 0 ≤ (molecule 18 9 nuclei).energy φ -/ linarith
  have r : Regular S := (regular_molecule 18 9 nuclei).restrict ad pos fun c f g _ _ a b x h => by
    --> c : ℝ;  f g : Config 18 → ℝ;  x✝¹ : Test f;  x✝ : Test g
    --> a : ∀ (x : Fin 18 → Space), f x ≠ 0 → ∀ (i : Fin 18), x i ∈ {r | 0 < r.ofLp 2}
    --> b : ∀ (x : Fin 18 → Space), g x ≠ 0 → ∀ (i : Fin 18), x i ∈ {r | 0 < r.ofLp 2};  x : Fin 18 → Space
    --> h : (fun x => c * f x + g x) x ≠ 0  ⊢ ∀ (i : Fin 18), x i ∈ {r | 0 < r.ofLp 2}
    by_cases z : f x=0; exact b x (by simpa [z] using h); /-> z : ¬f x = 0 -/ exact a x z
  have := (r.groundEnergy_lt ad e).not_ge
  --> this : ¬U ≤ S.groundEnergy
  rw [r.le_groundEnergy_iff_states] at this; push Not at this
  --> this : ∃ ψ, S.IsState ψ ∧ S.energy ψ < U
  obtain ⟨ψ, s, (l : MM.energy ψ<U)⟩ := this
  --> ψ : (Fin 18 → Space) → ℝ;  s : S.IsState ψ;  l : MM.energy ψ < U
  have m : SS.energy ψ ∈ SS.energy '' {ψ | SS.IsState ψ} := ⟨ψ, s, rfl⟩
  have b : L ∈ lowerBounds (SS.energy '' {ψ | SS.IsState ψ}) := by rintro _ ⟨f, ⟨a, b, c, d⟩, rfl⟩; /-> f : (Fin 18 → Space) → ℝ;  a : ContDiff ℝ (↑⊤) f;  b : HasCompactSupport f;  c : SS.Allowed f;  d : ∫ (x : Fin 18 → Space), f x ^ 2 = 1  ⊢ L ≤ SS.energy f -/ exact lo f ⟨a, b⟩ c.1 c.2 d
  refine ⟨le_csInf ⟨_, m⟩ b, not_le.2 ((csInf_le ⟨_, b⟩ m).trans_lt ?_)⟩
  --> ⊢ SS.energy ψ < U
  rw [SS_e ⟨s.1, s.2.1⟩ s.2.2.1.2]
  --> ⊢ MM.energy ψ + 0.4 * ∫ (x : Fin 18 → Space), imageEnergy nuclei x * ψ x ^ 2 < U
  have : ∫ x, imageEnergy nuclei x*ψ x^2 ≤ 0 := integral_nonpos fun x => by
    --> x : Fin 18 → Space  ⊢ imageEnergy nuclei x * ψ x ^ 2 ≤ 0 x
    by_cases z : ψ x=0; simp [z]; /-> z : ¬ψ x = 0 -/ exact mul_nonpos_of_nonpos_of_nonneg (img_le (s.2.2.1.2 x z)) (sq_nonneg _)
  linarith
end W
end
end

-- Module Po
def Po.Facts : Prop :=
  (((Numerics.«msh» (0 : ℕ)) = (0 : ℝ)) ∧ (((Numerics.«msh» (8000 : ℕ)) = (0 : ℝ)) ∧ (((Numerics.«wf» (0 : ℕ)) = (0 : ℕ)) ∧ (((Numerics.«wf» (10 : ℕ)) = (Numerics.«nK»)) ∧ ((∑ «c» ∈ Finset.range (10 : ℕ), (Numerics.«eps» «c»)) ≤ (0.0000125 : ℝ)))))) ∧
  (∀ «c» : ℕ, «c» < (10 … (the rest restates the numerics in Lean)
section
noncomputable section
namespace W
open QM Real Finset Numerics Filter Topology
lemma sf_eq (m) {r : ℝ} (h : 0≤r) : sf m (r^2) = softCoulomb m r := by
  unfold sf; split_ifs with c; /-> c : r ^ 2 < 1e-9  ⊢ 2 * m / √π * boys 0 (m ^ 2 * r ^ 2) = softCoulomb m r -/ rw [softCoulomb_eq_boys]
  --> c : ¬r ^ 2 < 1e-9  ⊢ erf (m * √(r ^ 2)) / √(r ^ 2) = softCoulomb m r
  rw [sqrt_sq h, softCoulomb_eq_erf]; rintro rfl; /-> h : 0 ≤ 0;  c : ¬0 ^ 2 < 1e-9  ⊢ False -/ norm_num at c
lemma sf_n (m) (x : Space) : sf m (‖x‖^2) = softCoulomb m ‖x‖ := sf_eq m (norm_nonneg _)
def Vs (r : ℝ) : ℝ := 1/r-softCoulomb 0.6 r
lemma Vs_0 {r} (h : 0<r) : 0≤Vs r := sub_nonneg.2 (softCoulomb_le _ h)
lemma Vs_t {r} (h : 0<r) : Tendsto (fun M => 2/√π*∫ t in (0:ℝ)..M, exp (-(t+0.6)^2*r^2)) atTop (𝓝 (Vs r)) := by
  refine (((tendsto_softCoulomb h).comp (tendsto_atTop_add_const_right _ 0.6 tendsto_id)).sub_const _).congr fun M => ?_
  --> M : ℝ  ⊢ ((fun x => softCoulomb x r) ∘ fun x => id x + 0.6) M - softCoulomb 0.6 r = …
  simp only [Function.comp, softCoulomb, id]
  --> ⊢ (2 / √π * ∫ (t : ℝ) in 0..M + 0.6, rexp (-t ^ 2 * r ^ 2)) - 2 / √π * ∫ (t : ℝ) in 0..0.6, rexp (-t ^ 2 * r ^ 2) = …
  rw [← mul_sub, intervalIntegral.integral_interval_sub_left, intervalIntegral.integral_comp_add_right fun t => exp (-t^2*r^2), zero_add] <;> exact Continuous.intervalIntegrable (by fun_prop) _ _
lemma Vs_a {r q} (h : 0<r) (g : r≤q) : Vs q ≤ Vs r := by
  refine le_of_tendsto_of_tendsto (Vs_t (h.trans_le g)) (Vs_t h) ((eventually_ge_atTop 0).mono fun M m => ?_)
  --> M : ℝ;  m : 0 ≤ M
  --> ⊢ (fun M => 2 / √π * ∫ (t : ℝ) in 0..M, rexp (-(t + 0.6) ^ 2 * q ^ 2)) M ≤ (fun M => 2 / √π * ∫ (t : ℝ) in 0..M, rexp (-(t + 0.6) ^ 2 * r ^ 2)) M
  refine mul_le_mul_of_nonneg_left (intervalIntegral.integral_mono_on m (Continuous.intervalIntegrable (by fun_prop) _ _) (Continuous.intervalIntegrable (by fun_prop) _ _) fun t _ => ?_) (by positivity)
  --> t : ℝ;  x✝ : t ∈ Set.Icc 0 M  ⊢ rexp (-(t + 0.6) ^ 2 * q ^ 2) ≤ rexp (-(t + 0.6) ^ 2 * r ^ 2)
  simp only [neg_mul]; /-> ⊢ rexp (-((t + 0.6) ^ 2 * q ^ 2)) ≤ rexp (-((t + 0.6) ^ 2 * r ^ 2)) -/ gcongr
lemma Vs_b {r} (h : 0<r) : Vs r ≤ exp (-0.36*r^2)*(1/r) := by
  refine le_of_tendsto_of_tendsto (Vs_t h) ((tendsto_softCoulomb h).const_mul _) ((eventually_ge_atTop 0).mono fun M m => ?_)
  --> M : ℝ;  m : 0 ≤ M
  --> ⊢ (fun M => 2 / √π * ∫ (t : ℝ) in 0..M, rexp (-(t + 0.6) ^ 2 * r ^ 2)) M ≤ (fun x => rexp (-0.36 * r ^ 2) * softCoulomb x r) M
  simp only [softCoulomb]; rw [mul_left_comm, ← intervalIntegral.integral_const_mul (exp _)]
  --> ⊢ … ≤ 2 / √π * ∫ (x : ℝ) in 0..M, rexp (-0.36 * r ^ 2) * rexp (-x ^ 2 * r ^ 2)
  refine mul_le_mul_of_nonneg_left (intervalIntegral.integral_mono_on m (Continuous.intervalIntegrable (by fun_prop) _ _) (Continuous.intervalIntegrable (by fun_prop) _ _) fun t ht => ?_) (by positivity)
  --> t : ℝ;  ht : t ∈ Set.Icc 0 M
  --> ⊢ rexp (-(t + 0.6) ^ 2 * r ^ 2) ≤ rexp (-0.36 * r ^ 2) * rexp (-t ^ 2 * r ^ 2)
  rw [← exp_add, exp_le_exp]; /-> ⊢ -(t + 0.6) ^ 2 * r ^ 2 ≤ -0.36 * r ^ 2 + -t ^ 2 * r ^ 2 -/ linarith [mul_nonneg ht.1 (sq_nonneg r)]
def Kt (x y : Space × ℝ) : ℝ := softCoulomb (1/√(exp x.2+exp y.2)) ‖x.1-y.1‖-0.4*softCoulomb (1/√(exp x.2+exp y.2)) ‖x.1-mir y.1‖
lemma Kt_p : PosKernel Kt := by
  have k := posKernel_cloud_coulomb (X := Space × ℝ) Prod.fst fun x => exp_pos x.2
  --> k : PosKernel fun x y => softCoulomb (1 / √(rexp x.2 + rexp y.2)) ‖x.1 - y.1‖
  refine ⟨fun x y => by rw [Kt, Kt, mir_c, norm_sub_rev x.1, add_comm], fun n c x => ?_⟩
  --> n : ℕ;  c : Fin n → ℝ;  x : Fin n → Space × ℝ  ⊢ 0 ≤ ∑ i, ∑ j, c i * Kt (x i) (x j) * c j
  have a := k.nonneg n c x
  --> a : 0 ≤ ∑ i, ∑ j, c i * softCoulomb (1 / √(rexp (x i).2 + rexp (x j).2)) ‖(x i).1 - (x j).1‖ * c j
  have b := k.sum_nonneg univ (Sum.elim c fun i => -c i) (Sum.elim x fun i => (mir (x i).1, (x i).2))
  --> b : 0 ≤ ∑ i, ∑ j, Sum.elim c (fun i => -c i) i * softCoulomb (1 / √(rexp (Sum.elim x (fun i => (mir (x i).1, (x i).2)) i).2 + rexp (Sum.elim x (fun i => (mir (x i).1, (x i).2)) j).2)) ‖(Sum.elim x (fun i => (mir (x i).1, (x i).2)) i).1 - (Sum.elim x (fun i => (mir (x i).1, (x i).2)) j).1‖ * Sum.elim c (fun i => -c i) j
  have m (x y) : ‖mir x-y‖=‖x-mir y‖ := by rw [norm_sub_rev, mir_c]
  simp only [Fintype.sum_sum_type, Sum.elim_inl, Sum.elim_inr, mir_m] at b
  simp only [m, ← sum_add_distrib] at b
  --> b : 0 ≤ ∑ x_1, ∑ x_2, (c x_1 * softCoulomb (1 / √(rexp (x x_1).2 + rexp (x x_2).2)) ‖(x x_1).1 - (x x_2).1‖ * c x_2 + c x_1 * softCoulomb (1 / √(rexp (x x_1).2 + rexp (x x_2).2)) ‖(x x_1).1 - mir (x x_2).1‖ * -c x_2 + (-c x_1 * softCoulomb (1 / √(rexp (x x_1).2 + rexp (x x_2).2)) ‖(x x_1).1 - mir (x x_2).1‖ * c x_2 + -c x_1 * softCoulomb (1 / √(rexp (x x_1).2 + rexp (x x_2).2)) ‖(x x_1).1 - (x x_2).1‖ * -c x_2))
  refine (add_nonneg (mul_nonneg (by norm_num : (0:ℝ)≤0.6) a) (mul_nonneg (by norm_num : (0:ℝ)≤0.2) b)).trans_eq ?_
  simp only [mul_sum, ← sum_add_distrib, Kt]; sc
def VG (x : Space) : ℝ := ∑ k ∈ range nK, wc k*wk k x
def VH (x : Space) : ℝ := ∑ c ∈ range 10, eps c*(1/‖x-pt (CX c)‖^2)
def VB (x y : Space) : ℝ := (if x 2+y 2<4 then 0.6 else 1)*∑ b ∈ range 4, bc b*exp (-bt b*‖x-y‖^2)
lemma CX1 {a} (h : a<5) : CX a=NX a := by ext k; /-> k : ℕ  ⊢ CX a k = NX a k -/ simp [CX, h]
lemma CX2 (a) : pt (CX (5+a))=mir (pt (NX a)) := by simp [pt, CX, mir]
def el (x : Space) : Space × ℝ := (x, log (25/18))
lemma e25 : exp (log (25/18))=25/18 := exp_log (by norm_num)
lemma Kt_e (x y) : Kt (el x) (el y) = softCoulomb 0.6 ‖x-y‖-0.4*softCoulomb 0.6 ‖x-mir y‖ := by
  simp only [Kt, el, e25]; /-> ⊢ softCoulomb (1 / √(25 / 18 + 25 / 18)) ‖x - y‖ - 0.4 * softCoulomb (1 / √(25 / 18 + 25 / 18)) ‖x - mir y‖ = … -/ norm_num
lemma rad (H : Po.Facts) {x : Space} (h : ∀ c, x ≠ pt (CX c)) : ∑ c ∈ range 10, cst c+VG x-VH x ≤
    ∑ a ∈ range 5, ∑ j ∈ range 3, rq a j*Kt (el x) (pt (NX a), rl j)-∑ a ∈ range 5, NZ a/‖x-pt (NX a)‖+0.4*∑ a ∈ range 5, NZ a/‖x-mir (pt (NX a))‖ := by
  obtain ⟨⟨m0, m1, w0, w1, -⟩, p, k, -⟩ := H
  --> m0 : msh 0 = 0;  m1 : msh 8000 = 0;  w0 : wf 0 = 0;  w1 : wf 10 = nK
  --> p : ∀ c < 10, 0 < eps c ∧ wf (c + 1) = wf c + wn c ∧ ∀ i < wn c, wo (wf c + i) = c
  --> k : ∀ c < 10, ∀ i < 8000, cst c ≤ PR c (msh i) (msh (i + 1)) 0 + ∑ k ∈ range 3, min 0 (PR c (msh i) (msh (i + 1)) (k + 1))
  have A := slr fun c (hc : c<10) => (((minorant_poles (eps c) (-sg c*NZ (c%5)) (.inl (p c hc).1)).add (.sum (J := 3) fun j _ => minorant_soft (sg c*rq (c%5) j) (1/√(25/18+exp (rl j))))).add (.sum (J := wn c) fun i _ => minorant_gaussian (-(wc (wf c+i)*hk (WS (wf c+i)) 0)) (one_div_pos.2 (WS_p (wf c+i))).le)).le (n := 3) (g := msh) (k c hc) (by norm_num) m0.ge (norm_sub_pos_iff.2 (h c)) (m0.le.trans (norm_nonneg _)) (.inl m1)
  --> A : ∑ i ∈ range 10, cst i ≤ ∑ i ∈ range 10, (eps i / ‖x - pt (CX i)‖ ^ 2 + -sg i * NZ (i % 5) / ‖x - pt (CX i)‖ + ∑ j ∈ range 3, sg i * rq (i % 5) j * softCoulomb (1 / √(25 / 18 + rexp (rl j))) ‖x - pt (CX i)‖ + ∑ j ∈ range (wn i), -(wc (wf i + j) * hk (WS (wf i + j)) 0) * rexp (-(1 / WS (wf i + j)) * ‖x - pt (CX i)‖ ^ 2))
  have B : VG x = -∑ c ∈ range 10, ∑ i ∈ range (wn c), -(wc (wf c+i)*hk (WS (wf c+i)) 0)*exp (-(1/WS (wf c+i))*‖x-pt (CX c)‖^2) := by
    rw [VG, part w0 (fun c hc => (p c hc).2.1) w1]; simp only [← sum_neg_distrib]
    --> ⊢ ∑ z ∈ range 10, ∑ a ∈ range (wn z), wc (wf z + a) * wk (wf z + a) x = ∑ x_1 ∈ range 10, ∑ x_2 ∈ range (wn x_1), -(-(wc (wf x_1 + x_2) * hk (WS (wf x_1 + x_2)) 0) * rexp (-(1 / WS (wf x_1 + x_2)) * ‖x - pt (CX x_1)‖ ^ 2))
    refine scr fun c hc => scr fun i hI => ?_
    --> c : ℕ;  hc : c < 10;  i : ℕ;  hI : i < wn c
    --> ⊢ wc (wf c + i) * wk (wf c + i) x = -(-(wc (wf c + i) * hk (WS (wf c + i)) 0) * rexp (-(1 / WS (wf c + i)) * ‖x - pt (CX c)‖ ^ 2))
    rw [wk, cl_eq, show WX (wf c+i)=CX (wo (wf c+i)) from rfl, (p c hc).2.2 i hI]; /-> ⊢ wc (wf c + i) * (fun x => hk (WS (wf c + i)) 0 * …) x = -(-(wc (wf c + i) * hk (WS (wf c + i)) 0) * rexp (-(1 / WS (wf c + i)) * ‖x - pt (CX c)‖ ^ 2)) -/ ring
  rw [sum_add_distrib] at A
  --> A : ∑ i ∈ range 10, cst i ≤ ∑ x_1 ∈ range 10, (eps x_1 / ‖x - pt (CX x_1)‖ ^ 2 + -sg x_1 * NZ (x_1 % 5) / ‖x - pt (CX x_1)‖ + ∑ j ∈ range 3, sg x_1 * rq (x_1 % 5) j * softCoulomb (1 / √(25 / 18 + rexp (rl j))) ‖x - pt (CX x_1)‖) + ∑ x_1 ∈ range 10, ∑ j ∈ range (wn x_1), -(wc (wf x_1 + j) * hk (WS (wf x_1 + j)) 0) * rexp (-(1 / WS (wf x_1 + j)) * ‖x - pt (CX x_1)‖ ^ 2)
  suffices ∑ c ∈ range 10, (eps c/‖x-pt (CX c)‖^2+ -sg c*NZ (c%5)/‖x-pt (CX c)‖+∑ j ∈ range 3, sg c*rq (c%5) j*softCoulomb (1/√(25/18+exp (rl j))) ‖x-pt (CX c)‖)-VH x = _ by refine le_trans ?_ (le_of_eq this); linarith
  --> ⊢ ∑ c ∈ range 10, (eps c / ‖x - pt (CX c)‖ ^ 2 + -sg c * NZ (c % 5) / ‖x - pt (CX c)‖ + ∑ j ∈ range 3, sg c * rq (c % 5) j * softCoulomb (1 / √(25 / 18 + rexp (rl j))) ‖x - pt (CX c)‖) - VH x = …
  rw [VH, ← sum_sub_distrib, sum_range_add _ 5 5]
  simp only [mul_sum, ← sum_sub_distrib, ← sum_add_distrib]; refine scr fun a ha => ?_
  --> a : ℕ;  ha : a < 5  ⊢ (long)
  simp [CX1 ha, CX2, sg, ha, Nat.mod_eq_of_lt ha, Kt, el, e25, sum_range_succ]; ring
lemma pr (H : Po.Facts) {x y : Space} (h : x≠y) (a : 0<x 2) (b : 0<y 2) : VB x y-dlt+Kt (el x) (el y) ≤ 1/‖x-y‖-0.4*(1/‖x-mir y‖) := by
  obtain ⟨⟨m0, m1, -⟩, -, -, p, k, -⟩ := H
  --> m0 : msh 0 = 0;  m1 : msh 8000 = 0;  p : ∀ b < 4, 0 < bt b ∧ 0 < bc b
  --> k : ∀ i < 8000, -21e-6 ≤ PB (msh i) (msh (i + 1)) 0 + ∑ k ∈ range 3, min 0 (PB (msh i) (msh (i + 1)) (k + 1))
  have r := norm_sub_pos_iff.2 h
  --> r : 0 < ‖x - y‖
  have A := (((minorant_poles 0 1 (by simp)).add (minorant_soft (-1) 0.6)).add (.sum (J := 4) fun i hI => minorant_gaussian (-bc i) (p i hI).1.le)).le (n := 3) (g := msh) k (by norm_num) m0.ge r (m0.le.trans (norm_nonneg _)) (.inl m1)
  --> A : -21e-6 ≤ 0 / ‖x - y‖ ^ 2 + 1 / ‖x - y‖ + -1 * softCoulomb 0.6 ‖x - y‖ + ∑ j ∈ range 4, -bc j * rexp (-bt j * ‖x - y‖ ^ 2)
  simp only [zero_div, neg_mul (bc _), sum_neg_distrib] at A
  --> A : -21e-6 ≤ 0 + 1 / ‖x - y‖ + -1 * softCoulomb 0.6 ‖x - y‖ + -∑ x_1 ∈ range 4, bc x_1 * rexp (-bt x_1 * ‖x - y‖ ^ 2)
  have B := Vs_0 four_pos
  --> B : 0 ≤ Vs 4
  rw [Kt_e, dlt, sf_eq _ (by norm_num), VB]; split_ifs with c
  --> c : x.ofLp 2 + y.ofLp 2 < 4
  --> ⊢ 0.6 * ∑ b ∈ range 4, bc b * rexp (-bt b * ‖x - y‖ ^ 2) - (21e-6 + 0.4 * (1 / 4 - softCoulomb 0.6 4)) + (softCoulomb 0.6 ‖x - y‖ - 0.4 * softCoulomb 0.6 ‖x - mir y‖) ≤ …
  · have := Vs_a r (q := ‖x-mir y‖) (le_of_sq_le_sq (by rw [nmir, nsq]; linarith [mul_pos a b]) (norm_nonneg _))
    --> this : Vs ‖x - mir y‖ ≤ Vs ‖x - y‖
    simp only [Vs] at this B; /-> B : 0 ≤ 1 / 4 - softCoulomb 0.6 4;  this : 1 / ‖x - mir y‖ - softCoulomb 0.6 ‖x - mir y‖ ≤ 1 / ‖x - y‖ - softCoulomb 0.6 ‖x - y‖ -/ linarith
  --> c : ¬x.ofLp 2 + y.ofLp 2 < 4
  --> ⊢ 1 * ∑ b ∈ range 4, bc b * rexp (-bt b * ‖x - y‖ ^ 2) - (21e-6 + 0.4 * (1 / 4 - softCoulomb 0.6 4)) + (softCoulomb 0.6 ‖x - y‖ - 0.4 * softCoulomb 0.6 ‖x - mir y‖) ≤ …
  · have := Vs_a four_pos ((not_lt.1 c).trans (mir_ge x y))
    --> this : Vs ‖x - mir y‖ ≤ Vs 4
    simp only [Vs] at this; /-> this : 1 / ‖x - mir y‖ - softCoulomb 0.6 ‖x - mir y‖ ≤ 1 / 4 - softCoulomb 0.6 4 -/ linarith
lemma dbl {F : Fin 18 → Fin 18 → ℝ} (h : ∀ i j, F i j=F j i) : ∑ i, ∑ j, F i j = ∑ i, F i i+2*∑ i, ∑ j ∈ Iio i, F i j := by
  have a : ∑ i, ∑ j ∈ Iio i, F i j = ∑ i, ∑ j, if j < i then F i j else 0 := by simp only [← sum_filter, filter_gt_eq_Iio]
  have b : ∑ i, F i i = ∑ i, ∑ j, if j=i then F i j else 0 := by simp
  rw [two_mul, b]; nth_rw 1 [a]; rw [a.trans sum_comm]; simp only [← sum_add_distrib]
  refine sum_congr rfl fun i _ => sum_congr rfl fun j _ => ?_
  rw [h j i]; clear a b h; grind
lemma Enuc_e : nuclearRepulsion nuclei = Enuc := by rw [nuc, nuclearRepulsion_nucleiOf]; /-> ⊢ ∑ a ∈ range 5, ∑ b ∈ range a, NZ a * NZ b / √(∑ k ∈ range 3, (NX a k - NX b k) ^ 2) = Enuc -/ rfl
theorem ptw (H : Po.Facts) {x : Config 18} (z : ∀ i, 0<x i 2) (h : ∀ i c, x i ≠ pt (CX c)) (d : ∀ i j, i≠j → x i≠x j) :
    C0+∑ i, (VG (x i)-VH (x i))-0.1*∑ i, om (x i)/x i 2+∑ i, ∑ j ∈ Iio i, VB (x i) (x j) ≤ MM.potential x+0.4*imageEnergy nuclei x := by
  have A := Kt_p.onsager (fun i => el (x i)) (range 5 ×ˢ range 3) (fun a => rq a.1 a.2) fun a => (pt (NX a.1), rl a.2)
  --> A : ∑ i, (∑ a ∈ range 5 ×ˢ range 3, rq a.1 a.2 * Kt (el (x i)) (pt (NX a.1), rl a.2) - Kt (el (x i)) (el (x i)) / 2) - (∑ a ∈ range 5 ×ˢ range 3, ∑ b ∈ range 5 ×ˢ range 3, rq a.1 a.2 * Kt (pt (NX a.1), rl a.2) (pt (NX b.1), rl b.2) * rq b.1 b.2) / 2 ≤ ∑ i, ∑ j < i, Kt (el (x i)) (el (x j))
  have B := sum_le_sum (s := univ) fun i _ => rad H (h i)
  --> B : ∑ i, (∑ c ∈ range 10, cst c + VG (x i) - VH (x i)) ≤ ∑ i, (∑ a ∈ range 5, ∑ j ∈ range 3, rq a j * Kt (el (x i)) (pt (NX a), rl j) - ∑ a ∈ range 5, NZ a / ‖x i - pt (NX a)‖ + 0.4 * ∑ a ∈ range 5, NZ a / ‖x i - mir (pt (NX a))‖)
  have C := sum_le_sum (s := univ) fun i _ => sum_le_sum (s := Iio i) fun j hj => pr H (d i j (mem_Iio.1 hj).ne') (z i) (z j)
  --> C : ∑ i, ∑ i_1 < i, (VB (x i) (x i_1) - dlt + Kt (el (x i)) (el (x i_1))) ≤ ∑ i, ∑ i_1 < i, (1 / ‖x i - x i_1‖ - 0.4 * (1 / ‖x i - mir (x i_1)‖))
  have D : ∑ i, (Kt (el (x i)) (el (x i))/2+0.2*(1/‖x i-mir (x i)‖)) ≤ ∑ i, (0.6/√π+0.1*(om (x i)/x i 2)) := sum_le_sum fun i _ => by
    --> i : Fin 18;  x✝ : i ∈ univ
    --> ⊢ Kt (el (x i)) (el (x i)) / 2 + 0.2 * (1 / ‖x i - mir (x i)‖) ≤ 0.6 / √π + 0.1 * (om (x i) / (x i).ofLp 2)
    have := Vs_b (mul_pos two_pos (z i))
    --> this : Vs (2 * (x i).ofLp 2) ≤ rexp (-0.36 * (2 * (x i).ofLp 2) ^ 2) * (1 / (2 * (x i).ofLp 2))
    rw [Vs, show -0.36*(2*x i 2)^2 = -1.44*x i 2^2 by ring, ← om] at this
    --> this : 1 / (2 * (x i).ofLp 2) - softCoulomb 0.6 (2 * (x i).ofLp 2) ≤ om (x i) * (1 / (2 * (x i).ofLp 2))
    rw [Kt_e, mir_s (z i), sub_self, norm_zero, softCoulomb_zero]; /-> ⊢ (2 * 0.6 / √π - 0.4 * softCoulomb 0.6 (2 * (x i).ofLp 2)) / 2 + 0.2 * (1 / (2 * (x i).ofLp 2)) ≤ … -/ linear_combination 0.2*this
  have E : Erf = ∑ a ∈ range 5, ∑ i ∈ range 3, ∑ b ∈ range 5, ∑ j ∈ range 3, rq a i*Kt (pt (NX a), rl i) (pt (NX b), rl j)*rq b j := by simp only [Erf, KQ, ← npt, sf_n, CX2, Kt]
  have F : imageEnergy nuclei x = -Eimg/2+∑ i, ∑ a ∈ range 5, NZ a/‖x i-mir (pt (NX a))‖-(∑ i, ∑ j, 1/‖x i-mir (x j)‖)/2 := by
    simp only [img, chs, sum_disjSum, chq, chp, Sum.elim_inl, Sum.elim_inr, Eimg, ← npt, CX2, sqrt_sq (norm_nonneg _), sum_add_distrib, sum_comm (s := range 5) (t := (univ : Finset (Fin 18))), mir_c (pt _) (x _), mul_neg, neg_mul, mul_one, one_mul, neg_neg, sum_neg_distrib, mul_one_div, one_div_mul_eq_div, neg_div, sum_neg_distrib]; /-> ⊢ -((∑ x ∈ range 5, ∑ x_1 ∈ range 5, NZ x / ‖pt (NX x) - mir (pt (NX x_1))‖ * NZ x_1 + -∑ x_1, ∑ x_2 ∈ range 5, NZ x_2 / ‖x x_1 - mir (pt (NX x_2))‖ + -(∑ y, ∑ x_1 ∈ range 5, NZ x_1 / ‖x y - mir (pt (NX x_1))‖ + -∑ x_1, ∑ x_2, 1 / ‖x x_1 - mir (x x_2)‖)) / 2) = -((∑ x ∈ range 5, ∑ x_1 ∈ range 5, NZ x / ‖pt (NX x) - mir (pt (NX x_1))‖ * NZ x_1) / 2) + … - … -/ ring
  have G : ∑ i : Fin 18, ∑ j ∈ Iio i, dlt = 153*dlt := by simp only [sum_const, Fin.card_Iio, ← sum_smul]; rw [show ∑ i : Fin 18, i.val=153 by decide]; /-> ⊢ 153 • dlt = 153 * dlt -/ simp
  rw [F, dbl fun i j => by rw [mir_c]]
  --> ⊢ … ≤ MM.potential x + 0.4 * (-Eimg / 2 + ∑ i, ∑ a ∈ range 5, NZ a / ‖x i - mir (pt (NX a))‖ - (∑ i, 1 / ‖x i - mir (x i)‖ + 2 * ∑ i, ∑ j < i, 1 / ‖x i - mir (x j)‖) / 2)
  simp only [sum_product, ← E, molecule, coulomb, nuc_s, Enuc_e, C0] at A ⊢
  --> A : ∑ x_1, (∑ x_2 ∈ range 5, ∑ x_3 ∈ range 3, rq x_2 x_3 * Kt (el (x x_1)) (pt (NX x_2), rl x_3) - Kt (el (x x_1)) (el (x x_1)) / 2) - Erf / 2 ≤ …
  --> ⊢ Enuc - 0.2 * Eimg - Erf / 2 - 9 * (2 * 0.6 / √π) + 18 * ∑ c ∈ range 10, cst c - 153 * dlt + ∑ i, (VG (x i) - VH (x i)) - 0.1 * ∑ x_1, om (x x_1) / (x x_1).ofLp 2 + ∑ i, ∑ j < i, VB (x i) (x j) ≤ ∑ x_1, (∑ j < x_1, 1 / ‖x x_1 - x j‖ - ∑ x_2 ∈ range 5, NZ x_2 / ‖x x_1 - pt (NX x_2)‖) + Enuc + …
  simp only [sum_add_distrib, sum_sub_distrib, ← mul_sum, G] at A B C D ⊢
  --> A : ∑ x_1, … - ∑ x_1, Kt (el (x x_1)) (el (x x_1)) / 2 - Erf / 2 ≤ …
  --> B : ∑ x, ∑ c ∈ range 10, cst c + ∑ x_1, VG (x x_1) - ∑ x_1, VH (x x_1) ≤ ∑ x_1, ∑ a ∈ range 5, ∑ j ∈ range 3, rq a j * Kt (el (x x_1)) (pt (NX a), rl j) - ∑ x_1, ∑ a ∈ range 5, NZ a / ‖x x_1 - pt (NX a)‖ + 0.4 * ∑ i, …
  --> C : ∑ x_1, ∑ x_2 < x_1, VB (x x_1) (x x_2) - 153 * dlt + ∑ x_1, ∑ x_2 < x_1, Kt (el (x x_1)) (el (x x_2)) ≤ ∑ x_1, ∑ x_2 < x_1, 1 / ‖x x_1 - x x_2‖ - 0.4 * ∑ i, ∑ i_1 < i, 1 / ‖x i - mir (x i_1)‖
  --> D : ∑ x_1, Kt (el (x x_1)) (el (x x_1)) / 2 + 0.2 * ∑ i, 1 / ‖x i - mir (x i)‖ ≤ ∑ x, 0.6 / √π + 0.1 * ∑ i, om (x i) / (x i).ofLp 2
  --> ⊢ … + (∑ x_1, VG (x x_1) - ∑ x_1, VH (x x_1)) - … + ∑ i, ∑ j < i, VB (x i) (x j) ≤ ∑ x_1, ∑ j < x_1, 1 / ‖x x_1 - x j‖ - ∑ x_1, … + Enuc + …
  simp only [sum_const, card_univ, Fintype.card_fin, nsmul_eq_mul, Nat.cast_ofNat] at B D
  --> B : 18 * ∑ c ∈ range 10, cst c + ∑ x_1, VG (x x_1) - ∑ x_1, VH (x x_1) ≤ …
  --> D : … ≤ 18 * (0.6 / √π) + 0.1 * ∑ i, om (x i) / (x i).ofLp 2
  linear_combination A+B+C+D
end W
end
end

-- Module Mb
section
noncomputable section
namespace W
open QM Real Finset Numerics QM.Fock
local notation "⟪" x ", " y "⟫" => inner ℝ x y
def G1 (Ψ : Fock) (f g : Fn) : ℝ := ∑ s ∈ range 2, ⟪destroy s f Ψ, destroy s g Ψ⟫
def G2 (Ψ : Fock) (f g f' g' : Fn) : ℝ := ∑ s ∈ range 2, ∑ t ∈ range 2, ⟪destroy t g (destroy s f Ψ), destroy t g' (destroy s f' Ψ)⟫
variable {Ψ : Fock} {f g f' g' x x' v v' z z' y y' : Fn}
lemma G1_c (f g) : G1 Ψ f g = G1 Ψ g f := scr fun _ _ => real_inner_comm _ _
lemma G2_c (f g f' g') : G2 Ψ f g f' g' = G2 Ψ f' g' f g := scr fun _ _ => scr fun _ _ => real_inner_comm _ _
lemma G2_s (f g f' g') : G2 Ψ f g f' g' = G2 Ψ g f g' f' := by
  unfold G2; rw [sum_comm]; refine scr fun s _ => scr fun t _ => ?_
  --> s : ℕ;  x✝¹ : s < 2;  t : ℕ;  x✝ : t < 2
  --> ⊢ ⟪(destroy s g) ((destroy t f) Ψ), (destroy s g') ((destroy t f') Ψ)⟫ = ⟪(destroy t f) ((destroy s g) Ψ), (destroy t f') ((destroy s g') Ψ)⟫
  rw [destroy_destroy, destroy_destroy (f := g'), inner_neg_neg]
lemma icr (s) (Φ Φ' : Fock) : ⟪Φ, create s f Φ'⟫ = ⟪destroy s f Φ, Φ'⟫ := by rw [real_inner_comm, inner_create, real_inner_comm]
lemma dcr (hf : Rapid f) (hg : Rapid g) (s t) (Φ : Fock) : destroy s f (create t g Φ) = (if s=t then ip f g else 0) • Φ - create t g (destroy s f Φ) := destroy_create s t Φ hf hg
lemma icc (hf : Rapid f) (hg : Rapid g) (s t) (Φ Φ' : Fock) : ⟪create s f Φ, create t g Φ'⟫ = (if s=t then ip f g else 0)*⟪Φ,Φ'⟫-⟪destroy t g Φ, destroy s f Φ'⟫ := by
  rw [inner_create, dcr hf hg, inner_sub_right, inner_smul_right, icr]
lemma Qc (hf : Rapid f) (hg : Rapid g) (hf' : Rapid f') (hg' : Rapid g') :
    ∑ s ∈ range 2, ∑ t ∈ range 2, ⟪create t g (create s f Ψ), create t g' (create s f' Ψ)⟫ =
    (4*ip f f'*ip g g'-2*ip f g'*ip g f')*⟪Ψ,Ψ⟫-2*ip f f'*G1 Ψ g g'-2*ip g g'*G1 Ψ f f'+ip f g'*G1 Ψ g f'+ip g f'*G1 Ψ f g'+G2 Ψ f g f' g' := by
  rw [G2_c, G2_s, G1_c g, G1_c g, G1_c f, G1_c f]
  --> ⊢ … = … - 2 * ip f f' * G1 Ψ g' g - 2 * ip g g' * G1 Ψ f' f + ip f g' * G1 Ψ f' g + ip g f' * G1 Ψ g' f + G2 Ψ g' f' g f
  simp (disch := assumption) only [inner_create, dcr, map_sub, map_smul, inner_sub_right, inner_smul_right]
  simp [icr, G1, G2, sum_range_succ]; ring
def Cu (s : ℕ) (x v z y : Fn) (Ψ : Fock) : Fock := ∑ t ∈ range 2, create t x (destroy t v (destroy s z Ψ)) - destroy s y Ψ
def Cd (s : ℕ) (x v z y : Fn) (Ψ : Fock) : Fock := ∑ t ∈ range 2, create s z (create t v (destroy t x Ψ)) - create s y Ψ
def E3 (Ψ : Fock) (x v z y x' v' z' y' : Fn) : ℝ :=
  ip x x'*G2 Ψ z v z' v' + 2*ip z z'*G2 Ψ x v' v x' - ip v v'*G2 Ψ x z' x' z - 2*ip z v'*G2 Ψ x z' v x' +
  (2*ip z z'*ip v v'-ip z v'*ip v z')*G1 Ψ x x' - 4*ip z y'*G1 Ψ x v + 2*ip v y'*G1 Ψ x z + 2*ip y y'*⟪Ψ,Ψ⟫
lemma T2c (hx : Rapid x) (hv : Rapid v) (hz : Rapid z) (hy : Rapid y) (hx' : Rapid x') (hv' : Rapid v') (hz' : Rapid z') (hy' : Rapid y') :
    2*∑ s ∈ range 2, (⟪Cu s x v z y Ψ, Cu s x' v' z' y' Ψ⟫+⟪Cd s x v z y Ψ, Cd s x' v' z' y' Ψ⟫) = E3 Ψ x v z y x' v' z' y'+E3 Ψ x' v' z' y' x v z y := by
  unfold E3
  rw [ip_c x' x, ip_c z' z, ip_c v' v, ip_c z' v, ip_c v' z, ip_c z' y, ip_c v' y, ip_c y' y]
  simp (disch := assumption) only [Cu, Cd, inner_sub_left, inner_sub_right, sum_inner, inner_sum, inner_create, dcr, map_sub, map_smul, inner_smul_right, map_sum]
  simp only [icr, G1, G2]
  have a (s t Φ) (f g : Fn) := destroy_destroy (f := f) (g := g) s t Φ
  --> a : ∀ (s t : ℕ) (Φ : Fock) (f g : Space → ℝ), (destroy s f) ((destroy t g) Φ) = -(destroy t g) ((destroy s f) Φ)
  --> ⊢ (long)
  simp only [a _ _ _ x v, a _ _ _ x z, a _ _ _ x y, a _ _ _ x v', a _ _ _ x z', a _ _ _ x y', a _ _ _ x' v, a _ _ _ x' z, a _ _ _ x' y, a _ _ _ x' v', a _ _ _ x' z', a _ _ _ x' y', a _ _ _ z v, a _ _ _ z' v', map_neg, inner_neg_left, inner_neg_right]
  simp [sum_range_succ, real_inner_comm]; ring
lemma dcb {F} (h : ∀ i, Rapid (F i)) (s n c) (Φ : Fock) : destroy s (cb n F c) Φ = ∑ i ∈ range n, c i • destroy s (F i) Φ := destroy_sum s Φ (fun i _ => h i) c
lemma G1_b : Bil (G1 Ψ) := ⟨fun _ _ => G1_c _ _, fun f _ n c => by simp only [G1, dcb f, sum_inner, real_inner_smul_left, mul_sum]; /-> ⊢ ∑ x ∈ range 2, ∑ x_1 ∈ range n, c x_1 * ⟪(destroy x (F✝ x_1)) Ψ, (destroy x G✝) Ψ⟫ = ∑ i ∈ range n, ∑ i_1 ∈ range 2, c i * ⟪(destroy i_1 (F✝ i)) Ψ, (destroy i_1 G✝) Ψ⟫ -/ exact sum_comm⟩
lemma dadd (hf : Rapid f) (hg : Rapid g) (s) (Φ : Fock) : destroy s (fun x => f x+g x) Φ = destroy s f Φ+destroy s g Φ := by
  have := dcb (F := fun i => if i=0 then f else g) (fun i => by split_ifs <;> assumption) s 2 1 Φ
  --> this : (destroy s (cb 2 (fun i => if i = 0 then f else g) 1)) Φ = ∑ i ∈ range 2, 1 i • (destroy s (if i = 0 then f else g)) Φ
  unfold cb at this; /-> this : (destroy s fun x => ∑ i ∈ range 2, 1 i * (fun i => if i = 0 then f else g) i x) Φ = … -/ simpa [sum_range_succ] using this
lemma amgm {b : ℝ} (h : 0<b) (A B : Fock) : 0 ≤ b*⟪A,A⟫+2*⟪A,B⟫+⟪B,B⟫/b := by
  refine (div_nonneg (real_inner_self_nonneg (x := b • A+B)) h.le).trans_eq ?_
  --> ⊢ ⟪b • A + B, b • A + B⟫ / b = b * ⟪A, A⟫ + 2 * ⟪A, B⟫ + ⟪B, B⟫ / b
  simp only [inner_add_left, inner_add_right, real_inner_smul_left, inner_smul_right, real_inner_comm A B]; field_simp; /-> ⊢ b * (b * ⟪A, A⟫ + ⟪A, B⟫) + (b * ⟪A, B⟫ + ⟪B, B⟫) = b * (b * ⟪A, A⟫ + ⟪A, B⟫ * 2) + ⟪B, B⟫ -/ ring
section
variable {ι : Type} (I : Finset ι)
lemma gram (n : ℕ) (L : ι → ℕ → ℝ) (A : ι → Fock) : ∑ p ∈ range n, ⟪∑ P ∈ I, L P p • A P, ∑ P ∈ I, L P p • A P⟫ = ∑ P ∈ I, ∑ Q ∈ I, (∑ p ∈ range n, L P p*L Q p)*⟪A P,A Q⟫ := by
  simp only [sum_inner]; simp only [inner_sum, real_inner_smul_left, inner_smul_right, sum_mul, sum_comm (s := range n) (t := I)]; /-> ⊢ ∑ x ∈ I, ∑ y ∈ I, ∑ x_1 ∈ range n, L y x_1 * (L x x_1 * ⟪A x, A y⟫) = ∑ x ∈ I, ∑ x_1 ∈ I, ∑ i ∈ range n, L x i * L x_1 i * ⟪A x, A x_1⟫ -/ sc
variable {n : ℕ} {ξ : ℕ → Fn} (hξ : ∀ i, Rapid (ξ i))
include hξ
lemma src {b : ℝ} (h : 0<b) (L : ι → ℕ → ℝ) (A : ι → Fock) (s) : 0 ≤ b*∑ p ∈ range n, ⟪destroy s (ξ p) Ψ, destroy s (ξ p) Ψ⟫+2*∑ P ∈ I, ⟪destroy s (cb n ξ (L P)) Ψ, A P⟫+(∑ p ∈ range n, ⟪∑ P ∈ I, L P p • A P, ∑ P ∈ I, L P p • A P⟫)/b := by
  have := sum_nonneg (s := range n) fun p _ => amgm h (destroy s (ξ p) Ψ) (∑ P ∈ I, L P p • A P)
  --> this : 0 ≤ ∑ i ∈ range n, (b * ⟪(destroy s (ξ i)) Ψ, (destroy s (ξ i)) Ψ⟫ + 2 * ⟪(destroy s (ξ i)) Ψ, ∑ P ∈ I, L P i • A P⟫ + ⟪∑ P ∈ I, L P i • A P, ∑ P ∈ I, L P i • A P⟫ / b)
  simp only [sum_add_distrib, ← mul_sum, ← sum_div] at this
  --> this : 0 ≤ b * ∑ i ∈ range n, … + 2 * ∑ i ∈ range n, … + (∑ i ∈ range n, …) / b
  refine this.trans_eq ?_; congr 3
  --> ⊢ ∑ i ∈ range n, ⟪(destroy s (ξ i)) Ψ, ∑ P ∈ I, L P i • A P⟫ = ∑ P ∈ I, ⟪(destroy s (cb n ξ (L P))) Ψ, A P⟫
  simp only [dcb hξ, sum_inner, inner_sum, real_inner_smul_left, inner_smul_right]; /-> ⊢ ∑ x ∈ range n, ∑ x_1 ∈ I, L x_1 x * ⟪(destroy s (ξ x)) Ψ, A x_1⟫ = ∑ x ∈ I, ∑ x_1 ∈ range n, L x x_1 * ⟪(destroy s (ξ x_1)) Ψ, A x⟫ -/ exact sum_comm
lemma exch (L : ι → ℕ → ℝ) (A : ℕ → ι → Fock) :
    ⟪∑ t ∈ range 2, ∑ P ∈ I, create t (cb n ξ (L P)) (A t P), ∑ t ∈ range 2, ∑ P ∈ I, create t (cb n ξ (L P)) (A t P)⟫ ≤
    ∑ t ∈ range 2, ∑ P ∈ I, ∑ Q ∈ I, (ip (cb n ξ (L P)) (cb n ξ (L Q))*⟪A t P,A t Q⟫+(∑ p ∈ range n, L P p*L Q p)*∑ s ∈ range 2, ∑ q ∈ range n, ⟪destroy s (ξ q) (A t P),destroy s (ξ q) (A t Q)⟫) := by
  let B (s t q p) : Fock := ∑ P ∈ I, L P p • destroy s (ξ q) (A t P)
  have e (s t) : ∑ q ∈ range n, ∑ p ∈ range n, ⟪B s t q p,B s t q p⟫ = ∑ P ∈ I, ∑ Q ∈ I, (∑ p ∈ range n, L P p*L Q p)*∑ q ∈ range n, ⟪destroy s (ξ q) (A t P),destroy s (ξ q) (A t Q)⟫ := by
    simp only [B, gram, mul_sum, sum_comm (s := range n) (t := I)]
  have k (s t) : 0 ≤ ∑ q ∈ range n, ∑ p ∈ range n, ⟪B s t q p,B s t q p⟫ + 2*∑ P ∈ I, ∑ Q ∈ I, ⟪destroy s (cb n ξ (L Q)) (A t P),destroy t (cb n ξ (L P)) (A s Q)⟫+∑ q ∈ range n, ∑ p ∈ range n, ⟪B t s q p,B t s q p⟫ := by
    have := sum_nonneg (s := range n) fun q _ => sum_nonneg (s := range n) fun p _ => amgm one_pos (B s t q p) (B t s p q)
    --> this : 0 ≤ ∑ i ∈ range n, ∑ i_1 ∈ range n, (1 * ⟪B s t i i_1, B s t i i_1⟫ + 2 * ⟪B s t i i_1, B t s i_1 i⟫ + ⟪B t s i_1 i, B t s i_1 i⟫ / 1)
    simp only [one_mul, div_one, sum_add_distrib, ← mul_sum] at this
    --> this : 0 ≤ ∑ x ∈ range n, ∑ x_1 ∈ range n, ⟪B s t x x_1, B s t x x_1⟫ + 2 * ∑ i ∈ range n, ∑ i_1 ∈ range n, ⟪B s t i i_1, B t s i_1 i⟫ + ∑ x ∈ range n, ∑ x_1 ∈ range n, ⟪B t s x_1 x, B t s x_1 x⟫
    refine this.trans_eq ?_; congr 1; swap; /-> ⊢ ∑ x ∈ range n, ∑ x_1 ∈ range n, ⟪B t s x_1 x, B t s x_1 x⟫ = … -/ exact sum_comm
    --> ⊢ ∑ x ∈ range n, ∑ x_1 ∈ range n, ⟪B s t x x_1, B s t x x_1⟫ + 2 * ∑ i ∈ range n, ∑ i_1 ∈ range n, ⟪B s t i i_1, B t s i_1 i⟫ = …
    congr 2
    --> ⊢ ∑ i ∈ range n, ∑ i_1 ∈ range n, ⟪B s t i i_1, B t s i_1 i⟫ = ∑ P ∈ I, ∑ Q ∈ I, ⟪(destroy s (cb n ξ (L Q))) (A t P), (destroy t (cb n ξ (L P))) (A s Q)⟫
    simp only [B, dcb hξ, sum_inner]; simp only [inner_sum, real_inner_smul_left, inner_smul_right, sum_comm (s := range n) (t := I)]; /-> ⊢ ∑ x ∈ I, ∑ y ∈ I, ∑ x_1 ∈ range n, ∑ x_2 ∈ range n, L y x_1 * (L x x_2 * ⟪(destroy s (ξ x_1)) (A t x), (destroy t (ξ x_2)) (A s y)⟫) = ∑ x ∈ I, ∑ x_1 ∈ I, ∑ x_2 ∈ range n, ∑ x_3 ∈ range n, L x x_3 * (L x_1 x_2 * ⟪(destroy s (ξ x_2)) (A t x), (destroy t (ξ x_3)) (A s x_1)⟫) -/ sc
  simp only [e] at k
  --> k : ∀ (s t : ℕ), 0 ≤ ∑ P ∈ I, ∑ Q ∈ I, (∑ p ∈ range n, L P p * L Q p) * ∑ q ∈ range n, ⟪(destroy s (ξ q)) (A t P), (destroy s (ξ q)) (A t Q)⟫ + … + ∑ P ∈ I, ∑ Q ∈ I, (∑ p ∈ range n, L P p * L Q p) * ∑ q ∈ range n, ⟪(destroy t (ξ q)) (A s P), (destroy t (ξ q)) (A s Q)⟫
  simp only [sum_inner]; simp only [inner_sum, icc (cb_r hξ _) (cb_r hξ _)]
  --> ⊢ ∑ x ∈ range 2, ∑ x_1 ∈ I, ∑ x_2 ∈ range 2, ∑ x_3 ∈ I, ((if x = x_2 then ip (cb n ξ (L x_1)) (cb n ξ (L x_3)) else 0) * ⟪A x x_1, A x_2 x_3⟫ - ⟪(destroy x_2 (cb n ξ (L x_3))) (A x x_1), (destroy x (cb n ξ (L x_1))) (A x_2 x_3)⟫) ≤ …
  simp only [sum_range_succ, sum_range_zero, zero_add, mul_add, sum_add_distrib, sum_sub_distrib, if_true, zero_ne_one, one_ne_zero, if_false, zero_mul, sum_const_zero]
  linarith [k 0 0, k 0 1, k 1 0, k 1 1]
variable (K L : ι → ℕ → ℝ) (x v z y : ι → Fn)
lemma QQ {b ν : ℝ} (h : 0<b) (hν : ∀ Φ : Fock, ∑ P ∈ I, ∑ Q ∈ I, (∑ p ∈ range n, K P p*K Q p)*(∑ p ∈ range n, L P p*L Q p)*G2 Φ (z P) (v P) (z Q) (v Q) ≤ ν*⟪Φ,Φ⟫) :
    0 ≤ (b+ν/b)*∑ p ∈ range n, G1 Ψ (ξ p) (ξ p)+2*∑ P ∈ I, G2 Ψ (cb n ξ (K P)) (cb n ξ (L P)) (z P) (v P)+
      (∑ P ∈ I, ∑ Q ∈ I, (∑ p ∈ range n, K P p*K Q p)*ip (cb n ξ (L P)) (cb n ξ (L Q))*G2 Ψ (z P) (v P) (z Q) (v Q))/b := by
  let A (s P) : Fock := ∑ t ∈ range 2, create t (cb n ξ (L P)) (destroy t (v P) (destroy s (z P) Ψ))
  have a := sum_nonneg (s := range 2) fun s _ => src (Ψ := Ψ) (n := n) I hξ h K (A s) s
  --> a : 0 ≤ ∑ i ∈ range 2, (b * ∑ p ∈ range n, ⟪(destroy i (ξ p)) Ψ, (destroy i (ξ p)) Ψ⟫ + 2 * ∑ P ∈ I, ⟪(destroy i (cb n ξ (K P))) Ψ, A i P⟫ + (∑ p ∈ range n, ⟪∑ P ∈ I, K P p • A i P, ∑ P ∈ I, K P p • A i P⟫) / b)
  simp only [sum_add_distrib, ← mul_sum, ← sum_div] at a
  --> a : 0 ≤ b * ∑ i ∈ range 2, … + 2 * ∑ i ∈ range 2, … + (∑ i ∈ range 2, ∑ p ∈ range n, …) / b
  have e1 : ∑ s ∈ range 2, ∑ p ∈ range n, ⟪destroy s (ξ p) Ψ, destroy s (ξ p) Ψ⟫ = ∑ p ∈ range n, G1 Ψ (ξ p) (ξ p) := sum_comm
  have e2 : ∑ s ∈ range 2, ∑ P ∈ I, ⟪destroy s (cb n ξ (K P)) Ψ, A s P⟫ = ∑ P ∈ I, G2 Ψ (cb n ξ (K P)) (cb n ξ (L P)) (z P) (v P) := by
    simp only [A, inner_sum, icr]; /-> ⊢ ∑ x ∈ range 2, ∑ x_1 ∈ I, ∑ x_2 ∈ range 2, ⟪(destroy x_2 (cb n ξ (L x_1))) ((destroy x (cb n ξ (K x_1))) Ψ), (destroy x_2 (v x_1)) ((destroy x (z x_1)) Ψ)⟫ = … -/ exact sum_comm
  have e3 : ∑ s ∈ range 2, ∑ p ∈ range n, ⟪∑ P ∈ I, K P p • A s P, ∑ P ∈ I, K P p • A s P⟫ ≤ ∑ P ∈ I, ∑ Q ∈ I, (∑ p ∈ range n, K P p*K Q p)*ip (cb n ξ (L P)) (cb n ξ (L Q))*G2 Ψ (z P) (v P) (z Q) (v Q)+ν*∑ p ∈ range n, G1 Ψ (ξ p) (ξ p) := by
    have c := slr (n := 2) fun s _ => slr (n := n) fun q _ => hν (destroy s (ξ q) Ψ)
    --> c : ∑ i ∈ range 2, ∑ i_1 ∈ range n, ∑ P ∈ I, ∑ Q ∈ I, ((∑ p ∈ range n, K P p * K Q p) * ∑ p ∈ range n, L P p * L Q p) * G2 ((destroy i (ξ i_1)) Ψ) (z P) (v P) (z Q) (v Q) ≤ ∑ i ∈ range 2, ∑ i_1 ∈ range n, ν * ⟪(destroy i (ξ i_1)) Ψ, (destroy i (ξ i_1)) Ψ⟫
    simp only [← mul_sum, e1] at c; grw [← c]
    --> c : … ≤ ν * ∑ p ∈ range n, G1 Ψ (ξ p) (ξ p)
    --> ⊢ … ≤ … + ∑ i ∈ range 2, ∑ i_1 ∈ range n, ∑ P ∈ I, ∑ Q ∈ I, ((∑ p ∈ range n, K P p * K Q p) * ∑ p ∈ range n, L P p * L Q p) * G2 ((destroy i (ξ i_1)) Ψ) (z P) (v P) (z Q) (v Q)
    have d := slr (n := 2) fun s _ => slr (n := n) fun p _ => exch (n := n) I hξ L fun t P => K P p • destroy t (v P) (destroy s (z P) Ψ)
    have f (s p) : ∑ P ∈ I, K P p • A s P = ∑ t ∈ range 2, ∑ P ∈ I, create t (cb n ξ (L P)) (K P p • destroy t (v P) (destroy s (z P) Ψ)) := by
      simp only [A, smul_sum, map_smul]; /-> ⊢ ∑ x ∈ I, ∑ x_1 ∈ range 2, K x p • (create x_1 (cb n ξ (L x))) ((destroy x_1 (v x)) ((destroy s (z x)) Ψ)) = ∑ x ∈ range 2, ∑ x_1 ∈ I, K x_1 p • (create x (cb n ξ (L x_1))) ((destroy x (v x_1)) ((destroy s (z x_1)) Ψ)) -/ exact sum_comm
    simp only [f]; refine d.trans_eq ?_
    --> ⊢ ∑ i ∈ range 2, ∑ i_1 ∈ range n, ∑ t ∈ range 2, ∑ P ∈ I, ∑ Q ∈ I, (ip (cb n ξ (L P)) (cb n ξ (L Q)) * ⟪K P i_1 • (destroy t (v P)) ((destroy i (z P)) Ψ), K Q i_1 • (destroy t (v Q)) ((destroy i (z Q)) Ψ)⟫ + (∑ p ∈ range n, L P p * L Q p) * ∑ s ∈ range 2, ∑ q ∈ range n, ⟪(destroy s (ξ q)) (K P i_1 • (destroy t (v P)) ((destroy i (z P)) Ψ)), (destroy s (ξ q)) (K Q i_1 • (destroy t (v Q)) ((destroy i (z Q)) Ψ))⟫) = …
    simp only [sum_comm (s := range _) (t := I), ← sum_add_distrib]
    refine sum_congr rfl fun P _ => sum_congr rfl fun Q _ => ?_
    --> P : ι;  x✝¹ : P ∈ I;  Q : ι;  x✝ : Q ∈ I  ⊢ (long)
    generalize ∑ p ∈ range n, L P p*L Q p = r
    --> r : ℝ  ⊢ (long)
    have w (s t Φ q P) := destroy_destroy (f := ξ q) (g := v P) s t Φ
    --> w : ∀ (s t : ℕ) (Φ : Fock) (q : ℕ) (P : ι), (destroy s (ξ q)) ((destroy t (v P)) Φ) = -(destroy t (v P)) ((destroy s (ξ q)) Φ)
    --> ⊢ (long)
    have w' (s t Φ q P) := destroy_destroy (f := ξ q) (g := z P) s t Φ
    --> w' : ∀ (s t : ℕ) (Φ : Fock) (q : ℕ) (P : ι), (destroy s (ξ q)) ((destroy t (z P)) Φ) = -(destroy t (z P)) ((destroy s (ξ q)) Φ)
    --> ⊢ (long)
    simp only [map_smul, w, w', map_neg, neg_neg, real_inner_smul_left, inner_smul_right, G2, ← mul_sum]
    rw [mul_assoc, mul_assoc, ← mul_add, sum_mul, sum_comm]; refine scr fun p _ => ?_
    --> p : ℕ;  x✝ : p < n  ⊢ (long)
    simp only [sum_range_succ, sum_range_zero, zero_add, sum_add_distrib]; ring
  rw [e1, e2] at a; grw [e3] at a; /-> a : 0 ≤ b * ∑ p ∈ range n, G1 Ψ (ξ p) (ξ p) + 2 * ∑ P ∈ I, G2 Ψ (cb n ξ (K P)) (cb n ξ (L P)) (z P) (v P) + (∑ P ∈ I, ∑ Q ∈ I, (∑ p ∈ range n, K P p * K Q p) * ip (cb n ξ (L P)) (cb n ξ (L Q)) * G2 Ψ (z P) (v P) (z Q) (v Q) + ν * ∑ p ∈ range n, G1 Ψ (ξ p) (ξ p)) / b -/ exact a.trans_eq (by ring)
lemma PQ {b : ℝ} (h : 0<b) (hx : ∀ P, Rapid (x P)) (hv : ∀ P, Rapid (v P)) (hz : ∀ P, Rapid (z P)) (hy : ∀ P, Rapid (y P)) :
    0 ≤ b*∑ p ∈ range n, G1 Ψ (ξ p) (ξ p)+2*∑ P ∈ I, (G2 Ψ (cb n ξ (K P)) (x P) (z P) (v P)-G1 Ψ (cb n ξ (K P)) (y P))+
      (∑ P ∈ I, ∑ Q ∈ I, (∑ p ∈ range n, K P p*K Q p)*E3 Ψ (x P) (v P) (z P) (y P) (x Q) (v Q) (z Q) (y Q))/b := by
  have a := sum_nonneg (s := range 2) fun s _ => src (Ψ := Ψ) (n := n) I hξ h K (fun P => Cu s (x P) (v P) (z P) (y P) Ψ) s
  --> a : 0 ≤ ∑ i ∈ range 2, (b * ∑ p ∈ range n, ⟪(destroy i (ξ p)) Ψ, (destroy i (ξ p)) Ψ⟫ + 2 * ∑ P ∈ I, ⟪(destroy i (cb n ξ (K P))) Ψ, Cu i (x P) (v P) (z P) (y P) Ψ⟫ + (∑ p ∈ range n, ⟪∑ P ∈ I, K P p • Cu i (x P) (v P) (z P) (y P) Ψ, ∑ P ∈ I, K P p • Cu i (x P) (v P) (z P) (y P) Ψ⟫) / b)
  have c := sum_nonneg (s := range 2) fun s _ => sum_nonneg (s := range n) fun p _ => real_inner_self_nonneg (x := ∑ P ∈ I, K P p • Cd s (x P) (v P) (z P) (y P) Ψ)
  --> c : 0 ≤ ∑ i ∈ range 2, ∑ i_1 ∈ range n, ⟪∑ P ∈ I, K P i_1 • Cd i (x P) (v P) (z P) (y P) Ψ, ∑ P ∈ I, K P i_1 • Cd i (x P) (v P) (z P) (y P) Ψ⟫
  simp only [sum_add_distrib, ← mul_sum, ← sum_div, gram] at a c
  --> a : 0 ≤ b * ∑ i ∈ range 2, … + 2 * ∑ i ∈ range 2, … + (∑ i ∈ range 2, ∑ P ∈ I, ∑ Q ∈ I, (∑ p ∈ range n, K P p * K Q p) * ⟪Cu i (x P) (v P) (z P) (y P) Ψ, Cu i (x Q) (v Q) (z Q) (y Q) Ψ⟫) / b
  --> c : 0 ≤ ∑ x_1 ∈ range 2, ∑ P ∈ I, ∑ Q ∈ I, (∑ p ∈ range n, K P p * K Q p) * ⟪Cd x_1 (x P) (v P) (z P) (y P) Ψ, Cd x_1 (x Q) (v Q) (z Q) (y Q) Ψ⟫
  refine a.trans (add_le_add (le_of_eq ?_) (div_le_div_of_nonneg_right ?_ h.le))
  --> ⊢ b * ∑ i ∈ range 2, ∑ p ∈ range n, ⟪(destroy i (ξ p)) Ψ, (destroy i (ξ p)) Ψ⟫ + 2 * ∑ i ∈ range 2, ∑ P ∈ I, ⟪(destroy i (cb n ξ (K P))) Ψ, Cu i (x P) (v P) (z P) (y P) Ψ⟫ = …
  · congr 2; /-> ⊢ ∑ i ∈ range 2, ∑ p ∈ range n, ⟪(destroy i (ξ p)) Ψ, (destroy i (ξ p)) Ψ⟫ = ∑ p ∈ range n, G1 Ψ (ξ p) (ξ p) -/ exact sum_comm
    --> ⊢ ∑ i ∈ range 2, ∑ P ∈ I, ⟪(destroy i (cb n ξ (K P))) Ψ, Cu i (x P) (v P) (z P) (y P) Ψ⟫ = ∑ P ∈ I, (G2 Ψ (cb n ξ (K P)) (x P) (z P) (v P) - G1 Ψ (cb n ξ (K P)) (y P))
    rw [sum_comm]; /-> ⊢ ∑ y_1 ∈ I, ∑ x_1 ∈ range 2, ⟪(destroy x_1 (cb n ξ (K y_1))) Ψ, Cu x_1 (x y_1) (v y_1) (z y_1) (y y_1) Ψ⟫ = … -/ simp only [Cu, inner_sub_right, inner_sum, icr, G2, G1, sum_sub_distrib]
  --> ⊢ ∑ i ∈ range 2, ∑ P ∈ I, ∑ Q ∈ I, (∑ p ∈ range n, K P p * K Q p) * ⟪Cu i (x P) (v P) (z P) (y P) Ψ, Cu i (x Q) (v Q) (z Q) (y Q) Ψ⟫ ≤ ∑ P ∈ I, …
  have d := sum_congr (rfl : I=I) fun P _ => sum_congr (rfl : I=I) fun Q _ => congrArg ((∑ p ∈ range n, K P p*K Q p)* ·) (T2c (Ψ := Ψ) (hx P) (hv P) (hz P) (hy P) (hx Q) (hv Q) (hz Q) (hy Q))
  --> d : ∑ P ∈ I, ∑ Q ∈ I, (∑ p ∈ range n, K P p * K Q p) * (2 * ∑ s ∈ range 2, (⟪Cu s (x P) (v P) (z P) (y P) Ψ, Cu s (x Q) (v Q) (z Q) (y Q) Ψ⟫ + ⟪Cd s (x P) (v P) (z P) (y P) Ψ, Cd s (x Q) (v Q) (z Q) (y Q) Ψ⟫)) = ∑ P ∈ I, ∑ Q ∈ I, (∑ p ∈ range n, K P p * K Q p) * (E3 Ψ (x P) (v P) (z P) (y P) (x Q) (v Q) (z Q) (y Q) + E3 Ψ (x Q) (v Q) (z Q) (y Q) (x P) (v P) (z P) (y P))
  have e : ∑ P ∈ I, ∑ Q ∈ I, (∑ p ∈ range n, K P p*K Q p)*E3 Ψ (x Q) (v Q) (z Q) (y Q) (x P) (v P) (z P) (y P) = ∑ P ∈ I, ∑ Q ∈ I, (∑ p ∈ range n, K P p*K Q p)*E3 Ψ (x P) (v P) (z P) (y P) (x Q) (v Q) (z Q) (y Q) := by
    rw [sum_comm]; /-> ⊢ ∑ y_1 ∈ I, ∑ x_1 ∈ I, (∑ p ∈ range n, K x_1 p * K y_1 p) * E3 Ψ (x y_1) (v y_1) (z y_1) (y y_1) (x x_1) (v x_1) (z x_1) (y x_1) = … -/ simp only [mul_comm]
  simp only [sum_range_succ, sum_range_zero, zero_add, two_mul, mul_add, sum_add_distrib] at c d ⊢
  --> c : 0 ≤ ∑ P ∈ I, ∑ Q ∈ I, (∑ p ∈ range n, K P p * K Q p) * ⟪Cd 0 (x P) (v P) (z P) (y P) Ψ, Cd 0 (x Q) (v Q) (z Q) (y Q) Ψ⟫ + ∑ P ∈ I, ∑ Q ∈ I, (∑ p ∈ range n, K P p * K Q p) * ⟪Cd 1 (x P) (v P) (z P) (y P) Ψ, Cd 1 (x Q) (v Q) (z Q) (y Q) Ψ⟫
  --> ⊢ ∑ P ∈ I, ∑ Q ∈ I, (∑ p ∈ range n, K P p * K Q p) * ⟪Cu 0 (x P) (v P) (z P) (y P) Ψ, Cu 0 (x Q) (v Q) (z Q) (y Q) Ψ⟫ + ∑ P ∈ I, ∑ Q ∈ I, (∑ p ∈ range n, K P p * K Q p) * ⟪Cu 1 (x P) (v P) (z P) (y P) Ψ, Cu 1 (x Q) (v Q) (z Q) (y Q) Ψ⟫ ≤ …
  linarith
end
lemma pairlow (hf : Rapid f) (hg : Rapid g) (hx : Rapid x) (hy : Rapid y) :
    G2 Ψ x y z v+G2 Ψ f y z v+G2 Ψ g x v z+G2 Ψ f g z v-G2 Ψ z v z v/2 ≤ G2 Ψ (fun r => f r+x r) (fun r => g r+y r) (fun r => f r+x r) (fun r => g r+y r)/2 := by
  have a := sum_nonneg (s := range 2) fun s _ => sum_nonneg (s := range 2) fun t _ => real_inner_self_nonneg (x := destroy t (fun r => g r+y r) (destroy s (fun r => f r+x r) Ψ)-destroy t v (destroy s z Ψ))
  --> a : 0 ≤ ∑ i ∈ range 2, ∑ i_1 ∈ range 2, ⟪(destroy i_1 fun r => g r + y r) ((destroy i fun r => f r + x r) Ψ) - (destroy i_1 v) ((destroy i z) Ψ), (destroy i_1 fun r => g r + y r) ((destroy i fun r => f r + x r) Ψ) - (destroy i_1 v) ((destroy i z) Ψ)⟫
  simp only [real_inner_sub_sub_self] at a
  --> a : 0 ≤ ∑ x_1 ∈ range 2, ∑ x_2 ∈ range 2, (⟪(destroy x_2 fun r => g r + y r) ((destroy x_1 fun r => f r + x r) Ψ), (destroy x_2 fun r => g r + y r) ((destroy x_1 fun r => f r + x r) Ψ)⟫ - 2 * ⟪(destroy x_2 fun r => g r + y r) ((destroy x_1 fun r => f r + x r) Ψ), (destroy x_2 v) ((destroy x_1 z) Ψ)⟫ + ⟪(destroy x_2 v) ((destroy x_1 z) Ψ), (destroy x_2 v) ((destroy x_1 z) Ψ)⟫)
  rw [G2_s g x]
  --> ⊢ G2 Ψ x y z v + G2 Ψ f y z v + G2 Ψ x g z v + G2 Ψ f g z v - G2 Ψ z v z v / 2 ≤ …
  simp only [G2, dadd hf hx, dadd hg hy, map_add, inner_add_left, sum_range_succ, sum_range_zero] at a ⊢
  linarith
lemma factor {n} {R : ℕ → ℕ → ℝ} {ε : ℝ} (hε : 0<ε) (hs : ∀ i j, R i j=R j i) (h : psd n fun i j => R i j-if i=j then ε else 0) :
    ∃ L M : ℕ → ℕ → ℝ, ∀ i<n, ∀ j<n, ∑ p ∈ range n, L i p*L j p=R i j ∧ ∑ p ∈ range n, L i p*M p j=(if i=j then 1 else 0) ∧ ∑ p ∈ range n, M i p*L p j=if i=j then 1 else 0 := by
  have a := (psd_iff_posSemidef (fun i _ j _ => by simp only [hs i j, eq_comm])).1 h
  --> a : (Matrix.of fun i j => R ↑i ↑j - if ↑i = ↑j then ε else 0).PosSemidef
  have b : (Matrix.of fun i j : Fin n => R i j).PosDef := by
    convert (Matrix.PosDef.diagonal (d := fun _ : Fin n => ε) fun _ => hε).add_posSemidef a
    --> ⊢ (Matrix.of fun i j => R ↑i ↑j) = (Matrix.diagonal fun x => ε) + Matrix.of fun i j => R ↑i ↑j - if ↑i = ↑j then ε else 0
    ext i j; /-> i j : Fin n  ⊢ Matrix.of (fun i j => R ↑i ↑j) i j = ((Matrix.diagonal fun x => ε) + …) i j -/ simp [Matrix.diagonal, Fin.ext_iff]
  obtain ⟨L, hL⟩ := psd_factor ((psd_iff_posSemidef fun i _ j _ => hs i j).2 b.posSemidef) fun i _ j _ => hs i j
  --> L : ℕ → Fin n → ℝ;  hL : ∀ i < n, ∀ j < n, R i j = ∑ a, L i a * L j a
  let A : Matrix (Fin n) (Fin n) ℝ := .of fun i j => L i j
  have e : (Matrix.of fun i j : Fin n => R i j) = A*A.transpose := by ext i j; /-> i j : Fin n  ⊢ Matrix.of (fun i j => R ↑i ↑j) i j = (A * A.transpose) i j -/ exact hL i i.2 j j.2
  have u : IsUnit A.det := by have := b.det_pos; rw [e, Matrix.det_mul] at this; /-> this : 0 < A.det * A.transpose.det -/ exact (left_ne_zero_of_mul this.ne').isUnit
  refine ⟨fun i j => if h : j<n then L i ⟨j,h⟩ else 0, fun i j => if h : i<n ∧ j<n then A⁻¹ ⟨i,h.1⟩ ⟨j,h.2⟩ else 0, fun i hi j hj => ⟨?_, ?_, ?_⟩⟩
  --> i : ℕ;  hi : i < n;  j : ℕ;  hj : j < n
  --> ⊢ ∑ p ∈ range n, (fun i j => if h : j < n then L i ⟨j, h⟩ else 0) i p * (fun i j => if h : j < n then L i ⟨j, h⟩ else 0) j p = R i j
  · simp [sum_range, hL i hi j hj]
  --> i : ℕ;  hi : i < n;  j : ℕ;  hj : j < n
  --> ⊢ ∑ p ∈ range n, (fun i j => if h : j < n then L i ⟨j, h⟩ else 0) i p * (fun i j => if h : i < n ∧ j < n then A⁻¹ ⟨i, ⋯⟩ ⟨j, ⋯⟩ else 0) p j = if i = j then 1 else 0
  · simpa [sum_range, hi, hj, Matrix.mul_apply, Matrix.one_apply, A] using congrFun₂ (A.mul_nonsing_inv u) ⟨i,hi⟩ ⟨j,hj⟩
  --> i : ℕ;  hi : i < n;  j : ℕ;  hj : j < n
  --> ⊢ ∑ p ∈ range n, (fun i j => if h : i < n ∧ j < n then A⁻¹ ⟨i, ⋯⟩ ⟨j, ⋯⟩ else 0) i p * (fun i j => if h : j < n then L i ⟨j, h⟩ else 0) p j = if i = j then 1 else 0
  · simpa [sum_range, hi, hj, Matrix.mul_apply, Matrix.one_apply, A] using congrFun₂ (A.nonsing_inv_mul u) ⟨i,hi⟩ ⟨j,hj⟩

abbrev T4 := ℕ → ℕ → ℕ → ℕ → ℝ
def S4 (m : ℕ) (F : T4) : ℝ := ∑ i ∈ range m, ∑ j ∈ range m, ∑ k ∈ range m, ∑ l ∈ range m, F i j k l
variable {m : ℕ} {φ : ℕ → Fn}
lemma S4a (F : T4) : S4 m F = S4 m fun i j k l => F j i k l := sum_comm
lemma S4b (F : T4) : S4 m F = S4 m fun i j k l => F i k j l := scr fun _ _ => sum_comm
lemma S4c (F : T4) : S4 m F = S4 m fun i j k l => F i j l k := scr fun _ _ => scr fun _ _ => sum_comm
lemma S4e {F G : T4} (h : ∀ i< m, ∀ j< m, ∀ k< m, ∀ l< m, F i j k l=G i j k l) : S4 m F=S4 m G := scr fun i a => scr fun j b => scr fun k c => scr fun l d => h i a j b k c l d
def P4 (m : ℕ) (φ : ℕ → Fn) (Ψ : Fock) (H : T4) : ℝ := S4 m fun i j k l => H i j k l*G2 Ψ (φ i) (φ j) (φ k) (φ l)
def P2 (m : ℕ) (φ : ℕ → Fn) (Ψ : Fock) (H : ℕ → ℕ → ℝ) : ℝ := ∑ i ∈ range m, ∑ j ∈ range m, H i j*G1 Ψ (φ i) (φ j)
def PS4 (m : ℕ) (H : T4) : Prop := psd (m*m) fun p q => H (p/m) (p%m) (q/m) (q%m)
lemma PS4.nn {H} (h : PS4 m H) (A : ℕ → ℕ → Fock) : 0 ≤ S4 m fun i j k l => H i j k l*⟪A i j,A k l⟫ := by
  refine (Fock.sum_inner_nonneg h fun p => A (p/m) (p%m)).trans_eq ?_
  rw [S4, ← sum_range_div_mod m m]; refine scr fun p _ => ?_; rw [← sum_range_div_mod m m]
lemma S4add (F G : T4) : S4 m (fun i j k l => F i j k l+G i j k l) = S4 m F+S4 m G := by simp only [S4, sum_add_distrib]
lemma S4sub (F G : T4) : S4 m (fun i j k l => F i j k l-G i j k l) = S4 m F-S4 m G := by simp only [S4, sum_sub_distrib]
lemma S4mul (c : ℝ) (G : T4) : S4 m (fun i j k l => c*G i j k l) = c*S4 m G := by simp only [S4, mul_sum]
lemma PS4.n2 {H} (h : PS4 m H) (A : ℕ → ℕ → ℕ → ℕ → Fock) : 0 ≤ S4 m fun i j k l => H i j k l*∑ s ∈ range 2, ∑ t ∈ range 2, ⟪A s t i j,A s t k l⟫ := by
  simp only [sum_range_succ, sum_range_zero, zero_add, mul_add, S4add]
  --> ⊢ 0 ≤ ((S4 m fun i j k l => H i j k l * ⟪A 0 0 i j, A 0 0 k l⟫) + S4 m fun i j k l => H i j k l * ⟪A 0 1 i j, A 0 1 k l⟫) + ((S4 m fun i j k l => H i j k l * ⟪A 1 0 i j, A 1 0 k l⟫) + S4 m fun i j k l => H i j k l * ⟪A 1 1 i j, A 1 1 k l⟫)
  linarith [h.nn (A 0 0), h.nn (A 0 1), h.nn (A 1 0), h.nn (A 1 1)]
def dl (i j : ℕ) : ℝ := if i=j then 1 else 0
lemma trP (H : T4) : S4 m (fun i j k l => H i j k l*(dl i k*G1 Ψ (φ j) (φ l))) = P2 m φ Ψ fun j l => ∑ i ∈ range m, H i j i l := by
  rw [S4a, S4c, S4b]; refine scr fun j _ => scr fun l _ => ?_
  --> j : ℕ;  x✝¹ : j < m;  l : ℕ;  x✝ : l < m
  --> ⊢ ∑ k ∈ range m, ∑ l_1 ∈ range m, (fun i j k l => H k i l j * (dl k l * G1 Ψ (φ i) (φ j))) j l k l_1 = (fun j l => ∑ i ∈ range m, H i j i l) j l * G1 Ψ (φ j) (φ l)
  rw [sum_mul]; refine scr fun i hi => ?_; /-> i : ℕ;  hi : i < m  ⊢ ∑ l_1 ∈ range m, … j l i l_1 = H i j i l * G1 Ψ (φ j) (φ l) -/ simp [dl, hi]
lemma G2_x (s t) : ⟪destroy s f (destroy t g Ψ), destroy t f' (destroy s g' Ψ)⟫ = -⟪destroy s f (destroy t g Ψ), destroy s g' (destroy t f' Ψ)⟫ := by
  rw [destroy_destroy (f := f'), inner_neg_right]
theorem sos (hφ : ∀ i, Rapid (φ i)) (ho : ∀ i< m, ∀ j< m, ip (φ i) (φ j)=dl i j) {H Q A B D : T4} {h M c : ℕ → ℕ → ℝ}
    (hQ : PS4 m Q) (hA : PS4 m A) (hB : PS4 m B) (hM : psd m M)
    (eD : ∀ i j k l, D i j k l = H i j k l-Q i j k l-A k i j l+B k i j l+2*B l i j k)
    (hD : PS4 m fun i j k l => D i j k l+D j i l k)
    (hh : psd m fun j l => h j l+M j l+(∑ i ∈ range m, (2*Q i j i l+2*Q j i l i-Q i j l i-Q j i i l-A i j i l-3*B i j i l))+∑ i ∈ range m, ∑ k ∈ range m, (A j l i k+A i k j l)*c i k) :
    0 ≤ P4 m φ Ψ H+P2 m φ Ψ h+(2*(∑ i ∈ range m, M i i)+(∑ i ∈ range m, ∑ j ∈ range m, (4*Q i j i j-2*Q i j j i))+S4 m fun i j k l => A i j k l*(c i j*c k l))*⟪Ψ,Ψ⟫ := by
  let γ (i j) := G1 Ψ (φ i) (φ j)
  let Γ (i j k l) := G2 Ψ (φ i) (φ j) (φ k) (φ l)
  have p : 0 ≤ P4 m φ Ψ D := by
    have a : 0 ≤ P4 m φ Ψ _ := hD.n2 fun s t i j => destroy t (φ j) (destroy s (φ i) Ψ)
    --> a : 0 ≤ P4 m φ Ψ fun i j k l => D i j k l + D j i l k
    have b : P4 m φ Ψ (fun i j k l => D j i l k) = P4 m φ Ψ D := by
      rw [P4, S4a, S4c]; /-> ⊢ (S4 m fun i j k l => D i j k l * G2 Ψ (φ j) (φ i) (φ l) (φ k)) = P4 m φ Ψ D -/ exact S4e fun _ _ _ _ _ _ _ _ => by rw [G2_s]
    simp only [P4, add_mul, S4add] at a b ⊢; /-> b : (S4 m fun i j k l => D j i l k * G2 Ψ (φ i) (φ j) (φ k) (φ l)) = S4 m fun i j k l => D i j k l * G2 Ψ (φ i) (φ j) (φ k) (φ l);  a : 0 ≤ (S4 m fun i j k l => D i j k l * G2 Ψ (φ i) (φ j) (φ k) (φ l)) + S4 m fun i j k l => D j i l k * G2 Ψ (φ i) (φ j) (φ k) (φ l)  ⊢ 0 ≤ S4 m fun i j k l => D i j k l * G2 Ψ (φ i) (φ j) (φ k) (φ l) -/ linarith
  have q : 0 ≤ S4 m fun i j k l => ⟪Ψ,Ψ⟫*(Q i j k l*(4*dl i k*dl j l-2*dl i l*dl j k))-2*(Q i j k l*(dl i k*γ j l))-2*(Q i j k l*(dl j l*γ i k))+Q i j k l*(dl i l*γ j k)+Q i j k l*(dl j k*γ i l)+Q i j k l*Γ i j k l := by
    refine (hQ.n2 fun s t i j => create t (φ j) (create s (φ i) Ψ)).trans_eq (S4e fun i _ j _ k _ l _ => ?_)
    --> i : ℕ;  x✝³ : i < m;  j : ℕ;  x✝² : j < m;  k : ℕ;  x✝¹ : k < m;  l : ℕ;  x✝ : l < m
    --> ⊢ Q i j k l * ∑ s ∈ range 2, ∑ t ∈ range 2, ⟪(create t (φ j)) ((create s (φ i)) Ψ), (create t (φ l)) ((create s (φ k)) Ψ)⟫ = …
    rw [Qc (hφ _) (hφ _) (hφ _) (hφ _)]; simp (disch := assumption) only [ho, γ, Γ]; ring
  let E (s t i j) : Fock := create s (φ i) (destroy t (φ j) Ψ)
  have a : 0 ≤ S4 m fun i j k l => A i j k l*(dl i k*γ j l)+A i j k l*Γ j k i l-A i j k l*c k l*γ i j-A i j k l*c i j*γ k l+⟪Ψ,Ψ⟫*(A i j k l*(c i j*c k l)) := by
    refine (hA.nn fun i j => E 0 0 i j+E 1 1 i j-c i j • Ψ).trans_eq (S4e fun i hi j _ k hk l _ => ?_)
    --> i : ℕ;  hi : i < m;  j : ℕ;  x✝¹ : j < m;  k : ℕ;  hk : k < m;  l : ℕ;  x✝ : l < m
    --> ⊢ A i j k l * ⟪E 0 0 i j + E 1 1 i j - c i j • Ψ, E 0 0 k l + E 1 1 k l - c k l • Ψ⟫ = …
    simp only [inner_sub_left, inner_sub_right, inner_add_left, inner_add_right, real_inner_smul_left, inner_smul_right, E, icc (hφ _) (hφ _), ho i hi k hk]
    simp only [inner_create, icr, G2_x (f' := φ i) (g' := φ l), γ, Γ, G1_c (φ i) (φ j)]
    simp [G1, G2, sum_range_succ]; ring
  have b : 0 ≤ S4 m fun i j k l => 3*(B i j k l*(dl i k*γ j l))-B i j k l*Γ j k i l-2*(B i j k l*Γ j k l i) := by
    have := add_nonneg (hB.nn fun i j => E 0 0 i j-E 1 1 i j) (mul_nonneg zero_le_two (add_nonneg (hB.nn (E 0 1)) (hB.nn (E 1 0))))
    --> this : 0 ≤ (S4 m fun i j k l => B i j k l * ⟪E 0 0 i j - E 1 1 i j, E 0 0 k l - E 1 1 k l⟫) + 2 * ((S4 m fun i j k l => B i j k l * ⟪E 0 1 i j, E 0 1 k l⟫) + S4 m fun i j k l => B i j k l * ⟪E 1 0 i j, E 1 0 k l⟫)
    rw [← S4add, ← S4mul, ← S4add] at this
    --> this : 0 ≤ S4 m fun i j k l => … + 2 * (B i j k l * ⟪E 0 1 i j, E 0 1 k l⟫ + B i j k l * ⟪E 1 0 i j, E 1 0 k l⟫)
    refine this.trans_eq (S4e fun i hi j _ k hk l _ => ?_)
    --> i : ℕ;  hi : i < m;  j : ℕ;  x✝¹ : j < m;  k : ℕ;  hk : k < m;  l : ℕ;  x✝ : l < m
    --> ⊢ B i j k l * ⟪E 0 0 i j - E 1 1 i j, E 0 0 k l - E 1 1 k l⟫ + 2 * (B i j k l * ⟪E 0 1 i j, E 0 1 k l⟫ + B i j k l * ⟪E 1 0 i j, E 1 0 k l⟫) = …
    simp only [inner_sub_left, inner_sub_right, E, icc (hφ _) (hφ _), ho i hi k hk, γ, Γ, G1, G2, fun s t => destroy_destroy (f := φ i) (g := φ l) s t Ψ]
    simp [sum_range_succ]; ring
  have o := add_nonneg (Fock.sum_inner_nonneg hh fun i => destroy 0 (φ i) Ψ) (Fock.sum_inner_nonneg hh fun i => destroy 1 (φ i) Ψ)
  have g1 (i j) : ⟪destroy 0 (φ i) Ψ,destroy 0 (φ j) Ψ⟫+⟪destroy 1 (φ i) Ψ,destroy 1 (φ j) Ψ⟫ = G1 Ψ (φ i) (φ j) := by simp [G1, sum_range_succ]
  rw [← sum_add_distrib] at o; simp only [← sum_add_distrib, ← mul_add, g1] at o
  --> o : 0 ≤ ∑ x ∈ range m, ∑ x_1 ∈ range m, (h x x_1 + M x x_1 + ∑ x_2 ∈ range m, (2 * (Q x_2 x x_2 x_1 + Q x x_2 x_1 x_2) - Q x_2 x x_1 x_2 - Q x x_2 x_2 x_1 - A x_2 x x_2 x_1 - 3 * B x_2 x x_2 x_1) + ∑ i ∈ range m, ∑ k ∈ range m, (A x x_1 i k + A i k x x_1) * c i k) * G1 Ψ (φ x) (φ x_1)
  have n : P2 m φ Ψ M ≤ 2*(∑ i ∈ range m, M i i)*⟪Ψ,Ψ⟫ := by
    rw [← sub_nonneg]
    --> ⊢ 0 ≤ (2 * ∑ i ∈ range m, M i i) * ⟪Ψ, Ψ⟫ - P2 m φ Ψ M
    refine (add_nonneg (Fock.sum_inner_nonneg hM fun i => create 0 (φ i) Ψ) (Fock.sum_inner_nonneg hM fun i => create 1 (φ i) Ψ)).trans_eq ?_
    --> ⊢ ∑ i ∈ range m, ∑ j ∈ range m, M i j * ⟪(create 0 (φ i)) Ψ, (create 0 (φ j)) Ψ⟫ + ∑ i ∈ range m, ∑ j ∈ range m, M i j * ⟪(create 1 (φ i)) Ψ, (create 1 (φ j)) Ψ⟫ = …
    rw [P2, mul_sum, sum_mul, ← sum_sub_distrib, ← sum_add_distrib]; refine scr fun i hi => ?_
    --> i : ℕ;  hi : i < m  ⊢ … + … = 2 * M i i * ⟪Ψ, Ψ⟫ - ∑ j ∈ range m, M i j * G1 Ψ (φ i) (φ j)
    rw [show 2*M i i*⟪Ψ,Ψ⟫ = ∑ j ∈ range m, 2*M i j*⟪Ψ,Ψ⟫*dl i j by simp [dl, hi], ← sum_sub_distrib, ← sum_add_distrib]
    --> ⊢ ∑ x ∈ range m, (M i x * ⟪(create 0 (φ i)) Ψ, (create 0 (φ x)) Ψ⟫ + M i x * ⟪(create 1 (φ i)) Ψ, (create 1 (φ x)) Ψ⟫) = ∑ x ∈ range m, (2 * M i x * ⟪Ψ, Ψ⟫ * dl i x - M i x * G1 Ψ (φ i) (φ x))
    refine scr fun j hj => ?_; rw [G1_c, ← g1]; simp only [icc (hφ _) (hφ _), ho i hi j hj, if_true]; /-> j : ℕ;  hj : j < m  ⊢ M i j * (dl i j * ⟪Ψ, Ψ⟫ - ⟪(destroy 0 (φ j)) Ψ, (destroy 0 (φ i)) Ψ⟫) + M i j * (dl i j * ⟪Ψ, Ψ⟫ - ⟪(destroy 1 (φ j)) Ψ, (destroy 1 (φ i)) Ψ⟫) = 2 * M i j * ⟪Ψ, Ψ⟫ * dl i j - M i j * (⟪(destroy 0 (φ j)) Ψ, (destroy 0 (φ i)) Ψ⟫ + ⟪(destroy 1 (φ j)) Ψ, (destroy 1 (φ i)) Ψ⟫) -/ ring
  have t0 : S4 m (fun i j k l => Q i j k l*(4*dl i k*dl j l-2*dl i l*dl j k)) = ∑ i ∈ range m, ∑ j ∈ range m, (4*Q i j i j-2*Q i j j i) :=
    scr fun i hi => scr fun j hj => by simp [dl, mul_sub, hi, hj]; /-> i : ℕ;  hi : i < m;  j : ℕ;  hj : j < m  ⊢ Q i j i j * 4 - Q i j j i * 2 = 4 * Q i j i j - 2 * Q i j j i -/ ring
  have t1 := trP (m := m) (φ := φ) (Ψ := Ψ) fun i j k l => Q j i l k; rw [S4a, S4c] at t1
  --> t1 : (S4 m fun i j k l => Q i j k l * (dl j l * G1 Ψ (φ i) (φ k))) = P2 m φ Ψ fun j l => ∑ i ∈ range m, Q j i l i
  have t2 := trP (m := m) (φ := φ) (Ψ := Ψ) fun i j k l => Q i j l k; rw [S4c] at t2
  --> t2 : (S4 m fun i j k l => Q i j k l * (dl i l * G1 Ψ (φ j) (φ k))) = P2 m φ Ψ fun j l => ∑ i ∈ range m, Q i j l i
  have t3 := trP (m := m) (φ := φ) (Ψ := Ψ) fun i j k l => Q j i k l; rw [S4a] at t3
  --> t3 : (S4 m fun i j k l => Q i j k l * (dl j k * G1 Ψ (φ i) (φ l))) = P2 m φ Ψ fun j l => ∑ i ∈ range m, Q j i i l
  have t4 (A : T4) : S4 m (fun i j k l => A i j k l*Γ j k i l) = S4 m fun i j k l => A k i j l*Γ i j k l := by rw [S4a, S4b]
  have t5 : S4 m (fun i j k l => B i j k l*Γ j k l i) = S4 m fun i j k l => B l i j k*Γ i j k l := by rw [S4a, S4b, S4c]
  have t6 : S4 m (fun i j k l => A i j k l*c i j*γ k l) = S4 m fun i j k l => A k l i j*c k l*γ i j := by rw [S4b, S4a, S4c, S4b]
  simp only [S4add, S4sub, S4mul, t0, t4, t5, t6] at q a b
  --> q : 0 ≤ ((((⟪Ψ, Ψ⟫ * ∑ i ∈ range m, ∑ j ∈ range m, (4 * Q i j i j - 2 * Q i j j i) - 2 * S4 m fun i j k l => Q i j k l * (dl i k * γ j l)) - 2 * S4 m fun i j k l => Q i j k l * (dl j l * γ i k)) + S4 m fun i j k l => Q i j k l * (dl i l * γ j k)) + S4 m fun i j k l => Q i j k l * (dl j k * γ i l)) + S4 m fun i j k l => Q i j k l * Γ i j k l
  --> a : 0 ≤ ((((S4 m fun i j k l => A i j k l * (dl i k * γ j l)) + S4 m fun i j k l => A k i j l * Γ i j k l) - S4 m fun i j k l => A i j k l * c k l * γ i j) - S4 m fun i j k l => A k l i j * c k l * γ i j) + ⟪Ψ, Ψ⟫ * S4 m fun i j k l => A i j k l * (c i j * c k l)
  --> b : 0 ≤ ((3 * S4 m fun i j k l => B i j k l * (dl i k * γ j l)) - S4 m fun i j k l => B k i j l * Γ i j k l) - 2 * S4 m fun i j k l => B l i j k * Γ i j k l
  simp only [γ, Γ, trP, t1, t2, t3] at q a b
  --> q : 0 ≤ ((((… - 2 * P2 m φ Ψ fun j l => ∑ i ∈ range m, Q i j i l) - 2 * P2 m φ Ψ fun j l => ∑ i ∈ range m, Q j i l i) + P2 m φ Ψ fun j l => ∑ i ∈ range m, Q i j l i) + P2 m φ Ψ fun j l => ∑ i ∈ range m, Q j i i l) + S4 m fun i j k l => Q i j k l * G2 Ψ (φ i) (φ j) (φ k) (φ l)
  --> a : 0 ≤ ((((P2 m φ Ψ fun j l => ∑ i ∈ range m, A i j i l) + S4 m fun i j k l => A k i j l * G2 Ψ (φ i) (φ j) (φ k) (φ l)) - S4 m fun i j k l => A i j k l * c k l * G1 Ψ (φ i) (φ j)) - S4 m fun i j k l => A k l i j * c k l * G1 Ψ (φ i) (φ j)) + …
  --> b : 0 ≤ ((3 * P2 m φ Ψ fun j l => ∑ i ∈ range m, B i j i l) - S4 m fun i j k l => B k i j l * G2 Ψ (φ i) (φ j) (φ k) (φ l)) - 2 * S4 m fun i j k l => B l i j k * G2 Ψ (φ i) (φ j) (φ k) (φ l)
  simp only [P4, eD] at p
  --> p : 0 ≤ S4 m fun i j k l => (H i j k l - Q i j k l - A k i j l + B k i j l + 2 * B l i j k) * G2 Ψ (φ i) (φ j) (φ k) (φ l)
  generalize (∑ i ∈ range m, M i i) = e1 at *
  --> e1 : ℝ;  n : P2 m φ Ψ M ≤ 2 * e1 * ⟪Ψ, Ψ⟫  ⊢ 0 ≤ P4 m φ Ψ H + P2 m φ Ψ h + (2 * e1 + … + …) * ⟪Ψ, Ψ⟫
  generalize (∑ i ∈ range m, ∑ j ∈ range m, (4*Q i j i j-2*Q i j j i)) = e2 at *
  --> e2 : ℝ;  t0 : (S4 m fun i j k l => Q i j k l * (4 * dl i k * dl j l - 2 * dl i l * dl j k)) = e2
  --> q : 0 ≤ ((((⟪Ψ, Ψ⟫ * e2 - …) - …) + …) + …) + …
  --> ⊢ 0 ≤ P4 m φ Ψ H + P2 m φ Ψ h + (2 * e1 + e2 + S4 m fun i j k l => A i j k l * (c i j * c k l)) * ⟪Ψ, Ψ⟫
  generalize S4 m (fun i j k l => A i j k l*(c i j*c k l)) = e3 at *
  --> e3 : ℝ;  a : 0 ≤ … + ⟪Ψ, Ψ⟫ * e3  ⊢ 0 ≤ P4 m φ Ψ H + P2 m φ Ψ h + (2 * e1 + e2 + e3) * ⟪Ψ, Ψ⟫
  simp only [P4, P2, S4, sum_mul, add_mul, sub_mul, sum_add_distrib, sum_sub_distrib, mul_assoc, ← mul_sum _ _ (2:ℝ), ← mul_sum _ _ (3:ℝ)] at p q a b o n ⊢
  --> b : 0 ≤ 3 * ∑ x ∈ range m, ∑ x_1 ∈ range m, ∑ i ∈ range m, B i x i x_1 * G1 Ψ (φ x) (φ x_1) - ∑ x ∈ range m, ∑ x_1 ∈ range m, ∑ x_2 ∈ range m, ∑ x_3 ∈ range m, B x_2 x x_1 x_3 * G2 Ψ (φ x) (φ x_1) (φ x_2) (φ x_3) - 2 * ∑ x ∈ range m, ∑ x_1 ∈ range m, ∑ x_2 ∈ range m, ∑ x_3 ∈ range m, B x_3 x x_1 x_2 * G2 Ψ (φ x) (φ x_1) (φ x_2) (φ x_3)
  --> n : ∑ i ∈ range m, ∑ j ∈ range m, M i j * G1 Ψ (φ i) (φ j) ≤ 2 * (e1 * ⟪Ψ, Ψ⟫)
  --> ⊢ 0 ≤ ∑ x ∈ range m, ∑ x_1 ∈ range m, ∑ x_2 ∈ range m, ∑ x_3 ∈ range m, H x x_1 x_2 x_3 * G2 Ψ (φ x) (φ x_1) (φ x_2) (φ x_3) + ∑ i ∈ range m, ∑ j ∈ range m, h i j * G1 Ψ (φ i) (φ j) + (2 * (e1 * ⟪Ψ, Ψ⟫) + e2 * ⟪Ψ, Ψ⟫ + e3 * ⟪Ψ, Ψ⟫)
  linarith
lemma G1_cb (hφ : ∀ i, Rapid (φ i)) (a b) : G1 Ψ (cb m φ a) (cb m φ b) = P2 m φ Ψ fun i j => a i*b j := by
  rw [G1_b.lr hφ hφ, P2]; sn; /-> ⊢ ∑ x ∈ range m, ∑ i ∈ range m, a x * (b i * G1 Ψ (φ x) (φ i)) = ∑ i ∈ range m, ∑ j ∈ range m, a i * b j * G1 Ψ (φ i) (φ j) -/ sc
lemma G2_cb (hφ : ∀ i, Rapid (φ i)) (a b c d) : G2 Ψ (cb m φ a) (cb m φ b) (cb m φ c) (cb m φ d) = P4 m φ Ψ fun i j k l => a i*b j*c k*d l := by
  have A (a g f' g') : G2 Ψ (cb m φ a) g f' g' = ∑ i ∈ range m, a i*G2 Ψ (φ i) g f' g' := by
    simp only [G2, dcb hφ, map_sum, map_smul, sum_inner, real_inner_smul_left, sum_range_succ, sum_range_zero, zero_add, mul_add, sum_add_distrib]
  have B (a g f' g') : G2 Ψ g (cb m φ a) f' g' = ∑ i ∈ range m, a i*G2 Ψ g (φ i) f' g' := by rw [G2_s, A]; /-> ⊢ ∑ i ∈ range m, a i * G2 Ψ (φ i) g g' f' = ∑ i ∈ range m, a i * G2 Ψ g (φ i) f' g' -/ exact scr fun _ _ => by rw [G2_s]
  have C (a g f' g') : G2 Ψ f' g' (cb m φ a) g = ∑ i ∈ range m, a i*G2 Ψ f' g' (φ i) g := by rw [G2_c, A]; /-> ⊢ ∑ i ∈ range m, a i * G2 Ψ (φ i) g f' g' = ∑ i ∈ range m, a i * G2 Ψ f' g' (φ i) g -/ exact scr fun _ _ => by rw [G2_c]
  have D (a g f' g') : G2 Ψ f' g' g (cb m φ a) = ∑ i ∈ range m, a i*G2 Ψ f' g' g (φ i) := by rw [G2_c, B]; /-> ⊢ ∑ i ∈ range m, a i * G2 Ψ g (φ i) f' g' = ∑ i ∈ range m, a i * G2 Ψ f' g' g (φ i) -/ exact scr fun _ _ => by rw [G2_c]
  simp only [A]; simp only [B]; simp only [C]; simp only [D, P4, S4]; sn; /-> ⊢ ∑ x ∈ range m, ∑ x_1 ∈ range m, ∑ x_2 ∈ range m, ∑ i ∈ range m, a x * (b x_1 * (c x_2 * (d i * G2 Ψ (φ x) (φ x_1) (φ x_2) (φ i)))) = ∑ x ∈ range m, ∑ x_1 ∈ range m, ∑ x_2 ∈ range m, ∑ x_3 ∈ range m, a x * b x_1 * c x_2 * d x_3 * G2 Ψ (φ x) (φ x_1) (φ x_2) (φ x_3) -/ sc
end W
end
end

-- Module Si
def Si.Facts : Prop :=
  (((Numerics.«zo» (0 : ℕ)) = (0 : ℕ)) ∧ (((Numerics.«zo» (Numerics.«nZ»)) = (Numerics.«nT»)) ∧ (∀ «z» : ℕ, «z» < (Numerics.«nZ») → (((Numerics.«zo» («z» + (1 : ℕ))) = ((Numerics.«zo» «z») + (Numerics.«zr» «z»))) ∧ ((((Numerics.«zo» «z») + (Numerics.«zr» «z»)) ≤ … (the rest restates the numerics in Lean)
section
noncomputable section
namespace W
open QM Real Finset Numerics
lemma zS_p (P : Po.Facts) (z) : 0<zS z := by
  unfold zS; split_ifs with h; exact one_div_pos.2 (P.2.2.2.1 _ h).1; /-> h : ¬zb z < 4  ⊢ 0 < 1 / 1 -/ simp
def rz (z : ℕ) : Fn := fun x => zA z*cl (zS z) (pt (zX z)) x
def ee (z k : ℕ) : Fn := cb (en z) (fun i => cl (exp (ele (eo z+i))) (pt (EX (eo z+i)))) (mc k)
def um (k : ℕ) : Fn := fun x => rz (own k) x*ee (own k) k x
@[fun_prop] lemma ee_r (z k) : Rapid (ee z k) := cb_r (fun _ => (cl_tr (exp_pos _) _).rapid) _
lemma rz_r (P : Po.Facts) (z) : Rapid (rz z) := (cl_tr (zS_p P z) _).rapid.const_mul _
lemma um_r (P : Po.Facts) (k) : Rapid (um k) := (rz_r P _).mul_slow (ee_r _ _).slow
lemma EG_e (z k l) : ip (ee z k) (ee z l)=EG z k l := by
  rw [ee, ee, ip_b.lr (fun _ => (cl_tr (exp_pos _) _).rapid) fun _ => (cl_tr (exp_pos _) _).rapid]
  --> ⊢ ∑ i ∈ range (en z), mc k i * ∑ j ∈ range (en z), mc l j * ip (cl (rexp (ele (eo z + i))) (pt (EX (eo z + i)))) (cl (rexp (ele (eo z + j))) (pt (EX (eo z + j)))) = EG z k l
  simp only [ip, cl_ov (exp_pos _) (exp_pos _), npt, EG]
lemma chord {a t : ℝ} (ha : 0≤a) (t0 : 0≤t) (t1 : t≤1) (p h g : ℝ) : exp (-a*(p+t*h-g)^2) ≤ exp (a*h^2/4)*((1-t)*exp (-a*(p-g)^2)+t*exp (-a*(p+h-g)^2)) := by
  refine le_trans ?_ (mul_le_mul_of_nonneg_left (convexOn_exp.2 trivial trivial (sub_nonneg.2 t1) t0 (by ring)) (exp_pos _).le)
  --> ⊢ rexp (-a * (p + t * h - g) ^ 2) ≤ rexp (a * h ^ 2 / 4) * rexp ((1 - t) • (-a * (p - g) ^ 2) + t • (-a * (p + h - g) ^ 2))
  rw [← exp_add, exp_le_exp]; simp only [smul_eq_mul]; /-> ⊢ -a * (p + t * h - g) ^ 2 ≤ a * h ^ 2 / 4 + ((1 - t) * (-a * (p - g) ^ 2) + t * (-a * (p + h - g) ^ 2)) -/ linarith [mul_nonneg ha (sq_nonneg (h*(t-1/2)))]
lemma gs_le (P : Po.Facts) (H : Si.Facts) {b k} (hb : b<4) (hk : k<3) (x) : gsum b k x ≤ if k=2 ∧ x<2 then 0.6 else 1 := by
  obtain ⟨-, -, -, g, c, -⟩ := H
  --> g : ∀ b < 4, ∀ k < 3, ∀ i < nG, 0 ≤ gw b k i ∧ -20 ≤ gx b k i ∧ gx b k i ≤ 30
  --> c : ∀ b < 4, ∀ k < 3, ∀ i < 25001, rexp (4 * bt b * 2e-3 ^ 2 / 4) * gsum b k (-20 + ↑i * 2e-3) ≤ if k = 2 ∧ i ≤ 11000 then 0.6 else 1
  have t := (P.2.2.2.1 _ hb).1
  --> t : 0 < bt b
  have g := g b hb k hk; have c := c b hb k hk
  --> g : ∀ i < nG, 0 ≤ gw b k i ∧ -20 ≤ gx b k i ∧ gx b k i ≤ 30
  --> c : ∀ i < 25001, rexp (4 * bt b * 2e-3 ^ 2 / 4) * gsum b k (-20 + ↑i * 2e-3) ≤ if k = 2 ∧ i ≤ 11000 then 0.6 else 1
  have A (x) (l : -20≤x) (r : x≤30) : gsum b k x ≤ if k=2 ∧ x<2 then 0.6 else 1 := by
    obtain ⟨i, hI, p, q⟩ : ∃ i<25000, -20+(i:ℕ)*0.002≤x ∧ x ≤ -20+(i:ℕ)*0.002+0.002 := by
      obtain ⟨i, a, b, c⟩ := exists_mesh_cell (fun i => -20+i*0.002) (m := 25000) (x := x) (by norm_num) ⟨by simpa, by norm_num; /-> ⊢ x ≤ 30 -/ exact r⟩
      --> hb : b✝ < 4;  t : 0 < bt b✝;  g : ∀ i < nG, 0 ≤ gw b✝ k i ∧ -20 ≤ gx b✝ k i ∧ gx b✝ k i ≤ 30
      --> c✝ : ∀ i < 25001, rexp (4 * bt b✝ * 2e-3 ^ 2 / 4) * gsum b✝ k (-20 + ↑i * 2e-3) ≤ if k = 2 ∧ i ≤ 11000 then 0.6 else 1
      --> i : ℕ;  a : i < 25000;  b : -20 + ↑i * 2e-3 ≤ x;  c : x ≤ -20 + ↑(i + 1) * 2e-3
      exact ⟨i, a, b, by push_cast at c; /-> c : x ≤ -20 + (↑i + 1) * 2e-3  ⊢ x ≤ -20 + ↑i * 2e-3 + 2e-3 -/ linarith⟩
    have m (j) (hj : j ≤ i+1) : exp (4*bt b*0.002^2/4)*gsum b k (-20+j*0.002) ≤ if k=2 ∧ x<2 then 0.6 else 1 := by
      refine (c j (by omega)).trans ?_
      --> ⊢ (if k = 2 ∧ j ≤ 11000 then 0.6 else 1) ≤ if k = 2 ∧ x < 2 then 0.6 else 1
      by_cases h : k=2 ∧ x<2
      --> h : k = 2 ∧ x < 2
      · have : i<11000 := by rify; /-> ⊢ ↑i < 11000 -/ linarith [h.2]
        rw [if_pos h, if_pos ⟨h.1, by omega⟩]
      --> h : ¬(k = 2 ∧ x < 2)
      · rw [if_neg h]; /-> ⊢ (if k = 2 ∧ j ≤ 11000 then 0.6 else 1) ≤ 1 -/ split_ifs <;> norm_num
    generalize (if k=2 ∧ x<2 then (0.6:ℝ) else 1) = B at m
    --> B : ℝ;  m : ∀ j ≤ i + 1, rexp (4 * bt b * 2e-3 ^ 2 / 4) * gsum b k (-20 + ↑j * 2e-3) ≤ B
    --> ⊢ gsum b k x ≤ B
    obtain ⟨s, rfl⟩ : ∃ s, x = -20+i*0.002+s*0.002 := ⟨(x+20)*500-i, by ring⟩
    --> ⊢ gsum b k (-20 + ↑i * 2e-3 + s * 2e-3) ≤ B
    have s0 : 0≤ s := by linarith
    have s1 : s≤1 := by linarith
    refine (slr fun j hj => mul_le_mul_of_nonneg_left (chord (by positivity) s0 s1 _ _ _) (g j hj).1).trans ?_
    --> ⊢ ∑ i_1 ∈ range nG, gw b k i_1 * (rexp (4 * bt b * 2e-3 ^ 2 / 4) * ((1 - s) * rexp (-(4 * bt b) * (-20 + ↑i * 2e-3 - gx b k i_1) ^ 2) + s * rexp (-(4 * bt b) * (-20 + ↑i * 2e-3 + 2e-3 - gx b k i_1) ^ 2))) ≤ B
    refine le_trans (le_of_eq ?_) ((add_le_add (mul_le_mul_of_nonneg_left (m i (by omega)) (sub_nonneg.2 s1)) (mul_le_mul_of_nonneg_left (m _ le_rfl) s0)).trans_eq (by ring))
    --> ⊢ … = (1 - s) * (rexp (4 * bt b * 2e-3 ^ 2 / 4) * gsum b k (-20 + ↑i * 2e-3)) + s * (rexp (4 * bt b * 2e-3 ^ 2 / 4) * gsum b k (-20 + ↑(i + 1) * 2e-3))
    rw [show (-20:ℝ)+(i+1:ℕ)*0.002 = -20+i*0.002+0.002 by push_cast; /-> ⊢ -20 + (↑i + 1) * 2e-3 = -20 + ↑i * 2e-3 + 2e-3 -/ ring]
    --> ⊢ … = … + s * (rexp (4 * bt b * 2e-3 ^ 2 / 4) * gsum b k (-20 + ↑i * 2e-3 + 2e-3))
    simp only [gsum, mul_sum, ← sum_add_distrib]; /-> ⊢ … = ∑ x ∈ range nG, ((1 - s) * (rexp (4 * bt b * 2e-3 ^ 2 / 4) * (gw b k x * rexp (-(4 * bt b) * (-20 + ↑i * 2e-3 - gx b k x) ^ 2))) + s * (rexp (4 * bt b * 2e-3 ^ 2 / 4) * (gw b k x * rexp (-(4 * bt b) * (-20 + ↑i * 2e-3 + 2e-3 - gx b k x) ^ 2)))) -/ sc
  have e : min (max x (-20)) 30<2 ↔ x<2 := by clear * -; grind
  have := A (min (max x (-20)) 30) (by simp; norm_num) (by simp)
  --> this : gsum b k (min (max x (-20)) 30) ≤ if k = 2 ∧ min (max x (-20)) 30 < 2 then 0.6 else 1
  simp only [e] at this; refine le_trans (slr fun i hI => ?_) this
  --> this : gsum b k (min (max x (-20)) 30) ≤ if k = 2 ∧ x < 2 then 0.6 else 1;  i : ℕ;  hI : i < nG
  --> ⊢ gw b k i * rexp (-(4 * bt b) * (x - gx b k i) ^ 2) ≤ gw b k i * rexp (-(4 * bt b) * (min (max x (-20)) 30 - gx b k i) ^ 2)
  obtain ⟨p, q, r⟩ := g i hI
  --> p : 0 ≤ gw b k i;  q : -20 ≤ gx b k i;  r : gx b k i ≤ 30
  simp only [neg_mul]; gcongr _*exp (-(_*?_)); rw [sq_le_sq]; clear * - q r; /-> ⊢ |min (max x (-20)) 30 - gx b k i| ≤ |x - gx b k i| -/ grind
lemma ker (P : Po.Facts) (H : Si.Facts) (x y : Space) : ∑ z ∈ range nZ, rz z x^2*rz z y^2 ≤ VB x y := by
  have B := P.2.2.2.1; have I := H.2.2.1; have G := H.2.2.2.1
  --> B : ∀ b < 4, 0 < bt b ∧ 0 < bc b
  --> I : ∀ z < nZ, zb z < 4 ∧ zi z 0 < nG ∧ zi z 1 < nG ∧ zi z 2 < nG ∧ zinv (zb z) (zi z 0) (zi z 1) (zi z 2) = z
  --> G : ∀ b < 4, ∀ k < 3, ∀ i < nG, 0 ≤ gw b k i ∧ -20 ≤ gx b k i ∧ gx b k i ≤ 30
  let f (b k : ℕ) (m : ℝ) (i) := gw b k i*exp (-(4*bt b)*(m-gx b k i)^2)
  have f0 {b k i} (m) (hb : b<4) (hk : k<3) (hI : i<nG) : 0≤f b k m i := mul_nonneg (G b hb k hk i hI).1 (exp_pos _).le
  let F (q : ℕ×ℕ×ℕ×ℕ) := bc q.1*exp (-bt q.1*‖x-y‖^2)*(f q.1 0 ((x 0+y 0)/2) q.2.1*(f q.1 1 ((x 1+y 1)/2) q.2.2.1*f q.1 2 ((x 2+y 2)/2) q.2.2.2))
  let e (z) := (zb z, zi z 0, zi z 1, zi z 2)
  calc _ = ∑ q ∈ (range nZ).image e, F q := by
        rw [sum_image fun z a w b h => by simp only [e, Prod.mk.injEq] at h; /-> z : ℕ;  a : z ∈ ↑(range nZ);  w : ℕ;  b : w ∈ ↑(range nZ);  h : zb z = zb w ∧ zi z 0 = zi w 0 ∧ zi z 1 = zi w 1 ∧ zi z 2 = zi w 2  ⊢ z = w -/ rw [← (I z (by simpa using a)).2.2.2.2, h.1, h.2.1, h.2.2.1, h.2.2.2, (I w (by simpa using b)).2.2.2.2]]
        --> ⊢ ∑ z ∈ range nZ, rz z x ^ 2 * rz z y ^ 2 = ∑ x ∈ range nZ, F (e x)
        refine scr fun z hz => ?_
        --> z : ℕ;  hz : z < nZ  ⊢ rz z x ^ 2 * rz z y ^ 2 = F (e z)
        obtain ⟨b, i, j, k, -⟩ := I z hz
        --> b : zb z < 4;  i : zi z 0 < nG;  j : zi z 1 < nG;  k : zi z 2 < nG
        have := (B _ b).2; have := (G _ b 0 (by omega) _ i).1; have := (G _ b 1 (by omega) _ j).1; have := (G _ b 2 (by omega) _ k).1
        --> this✝² : 0 < bc (zb z);  this✝¹ : 0 ≤ gw (zb z) 0 (zi z 0);  this✝ : 0 ≤ gw (zb z) 1 (zi z 1)
        --> this : 0 ≤ gw (zb z) 2 (zi z 2)
        simp only [rz, cl_eq, zA, ← mul_assoc, div_mul_cancel₀ _ (hk_pos (zS_p P z) 0).ne', mul_pow, sq_sqrt (sqrt_nonneg _)]
        --> ⊢ √(bc (zb z) * ∏ k ∈ range 3, gw (zb z) k (zi z k)) * rexp (-(1 / zS z) * ‖x - pt (zX z)‖ ^ 2) ^ 2 * √(bc (zb z) * ∏ k ∈ range 3, gw (zb z) k (zi z k)) * rexp (-(1 / zS z) * ‖y - pt (zX z)‖ ^ 2) ^ 2 = F (e z)
        rw [mul_right_comm (√_), prod_range_succ, prod_range_succ, prod_range_one, mul_self_sqrt (by positivity), mul_assoc, ← exp_nat_mul, ← exp_nat_mul, ← exp_add]
        --> ⊢ bc (zb z) * (gw (zb z) 0 (zi z 0) * gw (zb z) 1 (zi z 1) * gw (zb z) 2 (zi z 2)) * rexp (↑2 * (-(1 / zS z) * ‖x - pt (zX z)‖ ^ 2) + ↑2 * (-(1 / zS z) * ‖y - pt (zX z)‖ ^ 2)) = F (e z)
        simp only [F, f, e]; rw [show ∀ a b c d p q r s : ℝ, a*exp p*(b*exp q*(c*exp r*(d*exp s)))=a*(b*c*d)*exp (p+q+r+s) by intros; simp only [exp_add]; /-> a✝ b✝ c✝ d✝ p✝ q✝ r✝ s✝ : ℝ  ⊢ a✝ * rexp p✝ * (b✝ * rexp q✝ * (c✝ * rexp r✝ * (d✝ * rexp s✝))) = a✝ * (b✝ * c✝ * d✝) * (rexp p✝ * rexp q✝ * rexp r✝ * rexp s✝) -/ ring]
        --> ⊢ … = bc (zb z) * (gw (zb z) 0 (zi z 0) * gw (zb z) 1 (zi z 1) * gw (zb z) 2 (zi z 2)) * rexp (-bt (zb z) * ‖x - y‖ ^ 2 + -(4 * bt (zb z)) * ((x.ofLp 0 + y.ofLp 0) / 2 - gx (zb z) 0 (zi z 0)) ^ 2 + -(4 * bt (zb z)) * ((x.ofLp 1 + y.ofLp 1) / 2 - gx (zb z) 1 (zi z 1)) ^ 2 + -(4 * bt (zb z)) * ((x.ofLp 2 + y.ofLp 2) / 2 - gx (zb z) 2 (zi z 2)) ^ 2)
        congr 2; simp [zS, b, nsq, zX]; ring
    _ ≤ ∑ q ∈ range 4 ×ˢ range nG ×ˢ range nG ×ˢ range nG, F q := by
        refine sum_le_sum_of_subset_of_nonneg (image_subset_iff.2 fun z hz => ?_) fun q h _ => ?_
        --> z : ℕ;  hz : z ∈ range nZ  ⊢ e z ∈ range 4 ×ˢ range nG ×ˢ range nG ×ˢ range nG
        · have := I z (mem_range.1 hz); /-> this : zb z < 4 ∧ zi z 0 < nG ∧ zi z 1 < nG ∧ zi z 2 < nG ∧ zinv (zb z) (zi z 0) (zi z 1) (zi z 2) = z -/ simp [e, this]
        --> q : ℕ × ℕ × ℕ × ℕ;  h : q ∈ range 4 ×ˢ range nG ×ˢ range nG ×ˢ range nG;  x✝ : q ∉ image e (range nZ)
        --> ⊢ 0 ≤ F q
        simp only [mem_product, mem_range] at h
        --> h : q.1 < 4 ∧ q.2.1 < nG ∧ q.2.2.1 < nG ∧ q.2.2.2 < nG
        exact mul_nonneg (mul_nonneg (B _ h.1).2.le (exp_pos _).le) (mul_nonneg (f0 _ h.1 (by omega) h.2.1) (mul_nonneg (f0 _ h.1 (by omega) h.2.2.1) (f0 _ h.1 (by omega) h.2.2.2)))
    _ ≤ _ := by
        simp only [sum_product, F, ← mul_sum, ← sum_mul]; rw [VB, mul_sum]; refine slr fun b hb => ?_
        --> b : ℕ;  hb : b < 4
        --> ⊢ bc b * rexp (-bt b * ‖x - y‖ ^ 2) * ((∑ i ∈ range nG, f b 0 ((x.ofLp 0 + y.ofLp 0) / 2) i) * ((∑ i ∈ range nG, f b 1 ((x.ofLp 1 + y.ofLp 1) / 2) i) * ∑ i ∈ range nG, f b 2 ((x.ofLp 2 + y.ofLp 2) / 2) i)) ≤ (if x.ofLp 2 + y.ofLp 2 < 4 then 0.6 else 1) * (bc b * rexp (-bt b * ‖x - y‖ ^ 2))
        rw [mul_comm]; refine mul_le_mul_of_nonneg_right ?_ (mul_nonneg (B _ hb).2.le (exp_pos _).le)
        --> ⊢ … * … ≤ if x.ofLp 2 + y.ofLp 2 < 4 then 0.6 else 1
        have n (k m) (hk : k<3) : 0≤gsum b k m := sum_nonneg fun i hI => f0 m hb hk (mem_range.1 hI)
        refine (mul_le_of_le_one_left (mul_nonneg (n 1 _ (by omega)) (n 2 _ (by omega))) ((gs_le P H hb (k := 0) (by omega) _).trans (by simp))).trans ?_
        --> ⊢ gsum b 1 ((x.ofLp 1 + y.ofLp 1) / 2) * gsum b 2 ((x.ofLp 2 + y.ofLp 2) / 2) ≤ …
        refine (mul_le_of_le_one_left (n 2 _ (by omega)) ((gs_le P H hb (by omega) _).trans (by simp))).trans ((gs_le P H hb (by omega) _).trans ?_)
        --> ⊢ (if 2 = 2 ∧ (x.ofLp 2 + y.ofLp 2) / 2 < 2 then 0.6 else 1) ≤ if x.ofLp 2 + y.ofLp 2 < 4 then 0.6 else 1
        simp only [true_and]; /-> ⊢ (if (x.ofLp 2 + y.ofLp 2) / 2 < 2 then 0.6 else 1) ≤ if x.ofLp 2 + y.ofLp 2 < 4 then 0.6 else 1 -/ split_ifs <;> linarith
lemma gersh {ι} (I : Finset ι) (G : ι → ι → ℝ) (s : ∀ a b, G a b=G b a) (h : ∀ a ∈ I, ∑ b ∈ I, |G a b| ≤ 1) (c : ι → ℝ) : ∑ a ∈ I, ∑ b ∈ I, c a*G a b*c b ≤ ∑ a ∈ I, c a^2 := by
  have A : ∑ a ∈ I, ∑ b ∈ I, 2*(c a*G a b*c b) ≤ ∑ a ∈ I, ∑ b ∈ I, (c a^2*|G a b|+c b^2*|G b a|) := sum_le_sum fun a _ => sum_le_sum fun b _ => by
    --> a : ι;  x✝¹ : a ∈ I;  b : ι;  x✝ : b ∈ I
    --> ⊢ 2 * (c a * G a b * c b) ≤ c a ^ 2 * |G a b| + c b ^ 2 * |G b a|
    rw [s b a]; /-> ⊢ 2 * (c a * G a b * c b) ≤ c a ^ 2 * |G a b| + c b ^ 2 * |G a b| -/ rcases abs_cases (G a b) with ⟨e, p⟩|⟨e, p⟩ <;> rw [e] <;> nlinarith [sq_nonneg (c a-c b), sq_nonneg (c a+c b)]
  simp only [sum_add_distrib] at A; rw [sum_comm (f := fun a b => c b^2*|G b a|)] at A; simp only [← mul_sum] at A
  --> A : 2 * ∑ i ∈ I, ∑ i_1 ∈ I, c i * G i i_1 * c i_1 ≤ ∑ x ∈ I, c x ^ 2 * ∑ i ∈ I, |G x i| + ∑ x ∈ I, c x ^ 2 * ∑ i ∈ I, |G x i|
  linarith [sum_le_sum fun a ha => mul_le_of_le_one_right (sq_nonneg (c a)) (h a ha)]
def SP (F : ℕ → ℕ → ℝ) : ℝ := ∑ z ∈ range nZ, ∑ a ∈ range (zr z), ∑ b ∈ range (zr z), F (zo z+a) (zo z+b)
lemma sites (P : Po.Facts) (H : Si.Facts) {ψ : Config 18 → ℝ} (t : Test ψ) (p : Pauli 9 ψ) :
    SP (fun k l => G2 (Fock.embed 9 ψ) (um k) (um l) (um k) (um l)) ≤ 2*∑ z ∈ range nZ, ∑ i, ∑ j ∈ Iio i, ∫ x : Config 18, rz z (x i)^2*rz z (x j)^2*ψ x^2 := by
  rw [SP, mul_sum]; refine slr fun z hz => ?_
  --> z : ℕ;  hz : z < nZ
  --> ⊢ ∑ a ∈ range (zr z), ∑ b ∈ range (zr z), G2 (Fock.embed 9 ψ) (um (zo z + a)) (um (zo z + b)) (um (zo z + a)) (um (zo z + b)) ≤ 2 * …
  have r := (rz_r P z).slow
  --> r : Slow (rz z)
  have o := (H.1.2.2 z hz).2.2; have g := H.2.2.2.2.2.1 z hz
  --> o : ∀ a < zr z, own (zo z + a) = z
  --> g : ∀ a < zr z, ∑ b ∈ range (zr z), |EG z (zo z + a) (zo z + b)| ≤ 1
  let I := range (zr z) ×ˢ range (zr z)
  have A := slr (n := 2) fun s _ => slr (n := 2) fun s' _ => lift_pairs (I := I) (M := fun a b => if a=b then 1 else 0) (f := fun a => um (zo z+a.1)) (g := fun a => um (zo z+a.2)) (w := fun y => rz z (y 0)^2*rz z (y 1)^2) s s' p t (by fun_prop) (fun _ _ => ⟨um_r P _, um_r P _⟩) fun u tu _ => by
    --> s : ℕ;  x✝² : s < 2;  s' : ℕ;  x✝¹ : s' < 2;  u : (Fin 2 → Space) → ℝ;  tu : Test u
    --> x✝ : s = s' → Pauli 2 u
    --> ⊢ ∑ a ∈ I, ∑ b ∈ I, (if a = b then 1 else 0) * ((∫ (y : Fin 2 → Space), um (zo z + a.1) (y 0) * um (zo z + a.2) (y 1) * u y) * ∫ (y : Fin 2 → Space), um (zo z + b.1) (y 0) * um (zo z + b.2) (y 1) * u y) ≤ ∫ (y : Config 2), rz z (y 0) ^ 2 * rz z (y 1) ^ 2 * u y ^ 2
    have ov (a b : ℕ×ℕ) : ∫ y : Config 2, ee z (zo z+a.1) (y 0)*ee z (zo z+a.2) (y 1)*(ee z (zo z+b.1) (y 0)*ee z (zo z+b.2) (y 1)) = EG z (zo z+a.1) (zo z+b.1)*EG z (zo z+a.2) (zo z+b.2) := by
      have := integral_fintype_prod_volume_eq_prod ![fun x => ee z (zo z+a.1) x*ee z (zo z+b.1) x, fun x => ee z (zo z+a.2) x*ee z (zo z+b.2) x]
      --> this : ∫ (x : Fin (Nat.succ 0).succ → Space), ∏ i, ![fun x => ee z (zo z + a.1) x * ee z (zo z + b.1) x, fun x => ee z (zo z + a.2) x * ee z (zo z + b.2) x] i (x i) = ∏ i, ∫ (x : Space), ![fun x => ee z (zo z + a.1) x * ee z (zo z + b.1) x, fun x => ee z (zo z + a.2) x * ee z (zo z + b.2) x] i x
      simp only [Fin.prod_univ_two] at this; rw [← EG_e, ← EG_e]; refine Eq.trans ?_ this; congr 1; ext; simp; ring
    have B := bessel_of_gram_le (μ := volume) I (u := fun a (y : Config 2) => ee z (zo z+a.1) (y 0)*ee z (zo z+a.2) (y 1)) (f := fun y => rz z (y 0)*rz z (y 1)*u y) (fun a _ => ((ee_r _ _).pair (ee_r _ _)).memLp) (gersh I _ (fun a b => by congr 1; ext; ring) fun a ha => by
      --> a : ℕ × ℕ;  ha : a ∈ I
      --> ⊢ ∑ b ∈ I, |∫ (x : Fin 2 → Space), ee z (zo z + a.1) (x 0) * ee z (zo z + a.2) (x 1) * (ee z (zo z + b.1) (x 0) * ee z (zo z + b.2) (x 1))| ≤ 1
      simp only [I, mem_product, mem_range] at ha
      --> ha : a.1 < zr z ∧ a.2 < zr z
      simp only [ov, I, sum_product, abs_mul, ← mul_sum, ← sum_mul]; exact mul_le_one₀ (g _ ha.1) (by positivity) (g _ ha.2)) (tu.trial.rapid.slow_mul (by fun_prop)).memLp
    --> B : ∑ i ∈ I, (∫ (x : Fin 2 → Space), ee z (zo z + i.1) (x 0) * ee z (zo z + i.2) (x 1) * (rz z (x 0) * rz z (x 1) * u x)) ^ 2 ≤ ∫ (x : Fin 2 → Space), (rz z (x 0) * rz z (x 1) * u x) ^ 2
    simp only [mul_pow] at B; refine le_trans (sum_congr rfl fun a ha => ?_).le B
    --> B : … ≤ ∫ (x : Fin 2 → Space), rz z (x 0) ^ 2 * rz z (x 1) ^ 2 * u x ^ 2;  a : ℕ × ℕ;  ha : a ∈ I
    --> ⊢ … = (∫ (x : Fin 2 → Space), ee z (zo z + a.1) (x 0) * ee z (zo z + a.2) (x 1) * (rz z (x 0) * rz z (x 1) * u x)) ^ 2
    simp only [ite_mul, zero_mul, one_mul, sum_ite_eq, ha, if_true, ← sq]
    --> ⊢ (∫ (y : Fin 2 → Space), um (zo z + a.1) (y 0) * um (zo z + a.2) (y 1) * u y) ^ 2 = (∫ (x : Fin 2 → Space), ee z (zo z + a.1) (x 0) * ee z (zo z + a.2) (x 1) * (rz z (x 0) * rz z (x 1) * u x)) ^ 2
    simp only [I, mem_product, mem_range] at ha
    --> ha : a.1 < zr z ∧ a.2 < zr z
    simp only [um, o _ ha.1, o _ ha.2]; congr 2; ext; /-> x✝ : Fin 2 → Space  ⊢ rz z (x✝ 0) * ee z (zo z + a.1) (x✝ 0) * (rz z (x✝ 1) * ee z (zo z + a.2) (x✝ 1)) * u x✝ = ee z (zo z + a.1) (x✝ 0) * ee z (zo z + a.2) (x✝ 1) * (rz z (x✝ 0) * rz z (x✝ 1) * u x✝) -/ ring
  --> A : ∑ i ∈ range 2, ∑ i_1 ∈ range 2, ∑ a ∈ I, ∑ b ∈ I, (if a = b then 1 else 0) * spinRdm₂ 9 ψ i i_1 (um (zo z + a.1)) (um (zo z + a.2)) (um (zo z + b.1)) (um (zo z + b.2)) ≤ ∑ i ∈ range 2, ∑ i_1 ∈ range 2, ∑ i with spin 9 i = i, ∑ j with spin 9 j = i_1 ∧ j ≠ i, ∫ (x : Config 18), rz z (![x i, x j] 0) ^ 2 * rz z (![x i, x j] 1) ^ 2 * ψ x ^ 2
  rw [← sum_pairs_by_spin] at A
  --> A : … ≤ ∑ i, ∑ j < i, ((∫ (x : Config 18), …) + ∫ (x : Config 18), rz z (![x j, x i] 0) ^ 2 * rz z (![x j, x i] 1) ^ 2 * ψ x ^ 2)
  refine le_trans (le_of_eq ?_) (A.trans_eq ?_)
  --> ⊢ … = ∑ i ∈ range 2, ∑ i_1 ∈ range 2, ∑ a ∈ I, ∑ b ∈ I, (if a = b then 1 else 0) * spinRdm₂ 9 ψ i i_1 (um (zo z + a.1)) (um (zo z + a.2)) (um (zo z + b.1)) (um (zo z + b.2))
  · rw [← sum_product']; simp only [sum_comm (s := range 2) (t := I)]; refine sum_congr rfl fun a (ha : a ∈ I) => ?_
    --> a : ℕ × ℕ;  ha : a ∈ I
    --> ⊢ G2 (Fock.embed 9 ψ) (um (zo z + a.1)) (um (zo z + a.2)) (um (zo z + a.1)) (um (zo z + a.2)) = ∑ y ∈ I, ∑ x ∈ range 2, ∑ x_1 ∈ range 2, (if a = y then 1 else 0) * spinRdm₂ 9 ψ x x_1 (um (zo z + a.1)) (um (zo z + a.2)) (um (zo z + y.1)) (um (zo z + y.2))
    simp [ha, G2, Fock.inner_destroy₂ _ _ p t.trial.rapid (um_r P _) (um_r P _) (um_r P _) (um_r P _), -inner_self_eq_norm_sq_to_K]
  --> ⊢ ∑ i, ∑ j < i, ((∫ (x : Config 18), rz z (![x i, x j] 0) ^ 2 * rz z (![x i, x j] 1) ^ 2 * ψ x ^ 2) + ∫ (x : Config 18), rz z (![x j, x i] 0) ^ 2 * rz z (![x j, x i] 1) ^ 2 * ψ x ^ 2) = …
  · simp only [mul_sum]; refine sum_congr rfl fun i _ => sum_congr rfl fun j _ => ?_
    --> i : Fin 18;  x✝¹ : i ∈ univ;  j : Fin 18;  x✝ : j ∈ Iio i
    --> ⊢ (∫ (x : Config 18), rz z (![x i, x j] 0) ^ 2 * rz z (![x i, x j] 1) ^ 2 * ψ x ^ 2) + ∫ (x : Config 18), rz z (![x j, x i] 0) ^ 2 * rz z (![x j, x i] 1) ^ 2 * ψ x ^ 2 = 2 * ∫ (x : Config 18), rz z (x i) ^ 2 * rz z (x j) ^ 2 * ψ x ^ 2
    rw [two_mul]; congr 2; ext; /-> x✝ : Config 18  ⊢ rz z (![x✝ j, x✝ i] 0) ^ 2 * rz z (![x✝ j, x✝ i] 1) ^ 2 * ψ x✝ ^ 2 = rz z (x✝ i) ^ 2 * rz z (x✝ j) ^ 2 * ψ x✝ ^ 2 -/ simp [mul_comm]
end W
end
end

-- Module Gr
section
noncomputable section
namespace W
open QM Real Finset Numerics Filter Topology FourierTransform
variable {F u : Fn} {s : ℝ}
def ft (F : Fn) : Space → ℂ := 𝓕 fun x => (F x : ℂ)
lemma ft_c (f : Rapid F) : Continuous (ft F) :=
  VectorFourier.fourierIntegral_continuous Real.continuous_fourierChar (by exact continuous_inner) f.integrable.ofReal
lemma ft_b (k) : ‖ft F k‖ ≤ ∫ x, ‖(F x : ℂ)‖ := VectorFourier.norm_fourierIntegral_le_integral_norm _ _ _ _ _
def ek (s : ℝ) (k : Space) : ℝ := exp (-(π^2*s)*‖k‖^2)
lemma ek_i (hs : 0<s) : Integrable (ek s) := by unfold ek; fun_prop (disch := positivity)
lemma ekf_i (f : Rapid F) (hs : 0<s) : Integrable fun k => ek s k*‖ft F k‖^2 :=
  (ek_i hs).mul_bdd ((ft_c f).norm.pow 2).aestronglyMeasurable (c := (∫ x, ‖(F x : ℂ)‖)^2) (.of_forall fun k => by rw [norm_pow, norm_norm]; gcongr; /-> ⊢ ‖ft F k‖ ≤ ∫ (x : Space), ‖↑(F x)‖ -/ exact ft_b k)
lemma ek_ft (hs : 0<s) (x : Space) : ∫ k, (ek s k : ℂ)*Complex.exp ((-2*π*inner ℝ x k : ℝ)*Complex.I) = cl s 0 x := by
  have := GaussianFourier.integral_cexp_neg_mul_sq_norm_add (V := Space) (b := (π^2*s : ℝ)) (by rw [Complex.ofReal_re]; positivity) (-2*π*Complex.I) x
  --> this : ∫ (v : Space), Complex.exp (-↑(π ^ 2 * s) * ↑‖v‖ ^ 2 + -2 * ↑π * Complex.I * ↑(inner ℝ x v)) = (↑π / ↑(π ^ 2 * s)) ^ (↑(Module.finrank ℝ Space) / 2) * Complex.exp ((-2 * ↑π * Complex.I) ^ 2 * ↑‖x‖ ^ 2 / (4 * ↑(π ^ 2 * s)))
  have p : (π:ℂ) ≠ 0 := by simp
  have q : (s:ℂ) ≠ 0 := by simp [hs.ne']
  convert this using 1
  --> ⊢ … = ∫ (v : Space), Complex.exp (-↑(π ^ 2 * s) * ↑‖v‖ ^ 2 + -2 * ↑π * Complex.I * ↑(inner ℝ x v))
  · congr 1; ext k; simp only [ek]; push_cast; rw [← Complex.exp_add]; congr 1; /-> k : Space  ⊢ -(↑π ^ 2 * ↑s) * ↑‖k‖ ^ 2 + -2 * ↑π * ↑(inner ℝ x k) * Complex.I = -(↑π ^ 2 * ↑s) * ↑‖k‖ ^ 2 + -2 * ↑π * Complex.I * ↑(inner ℝ x k) -/ ring
  --> ⊢ ↑(cl s 0 x) = (↑π / ↑(π ^ 2 * s)) ^ (↑(Module.finrank ℝ Space) / 2) * Complex.exp ((-2 * ↑π * Complex.I) ^ 2 * ↑‖x‖ ^ 2 / (4 * ↑(π ^ 2 * s)))
  · simp only [cl, hk]; rw [div_eq_inv_mul, Complex.ofReal_mul]; congr 1
    --> ⊢ ↑(π * s * √(π * s))⁻¹ = (↑π / ↑(π ^ 2 * s)) ^ (↑(Module.finrank ℝ Space) / 2)
    · have : (π*s*√(π*s))⁻¹ = (π/(π^2*s))^(3/2:ℝ) := by
        rw [show π/(π^2*s)=(π*s)⁻¹ by field_simp, inv_rpow (by positivity), show (3/2:ℝ)=1+1/2 by norm_num, rpow_add (by positivity), rpow_one, sqrt_eq_rpow]
      rw [this, Complex.ofReal_cpow (by positivity)]; /-> ⊢ ↑(π / (π ^ 2 * s)) ^ ↑(3 / 2) = (↑π / ↑(π ^ 2 * s)) ^ (↑(Module.finrank ℝ Space) / 2) -/ simp
    --> ⊢ ↑(rexp (-‖x - 0‖ ^ 2 / s)) = Complex.exp ((-2 * ↑π * Complex.I) ^ 2 * ↑‖x‖ ^ 2 / (4 * ↑(π ^ 2 * s)))
    · push_cast; congr 1; simp only [mul_pow, Complex.I_sq, sub_zero]; field_simp; /-> ⊢ -(↑‖x‖ ^ 2 * 4) = -(↑‖x‖ ^ 2 * 2 ^ 2) -/ ring
lemma ffk (f : Rapid F) (hs : 0<s) : Integrable (fun p : Space × Space => F p.1*F p.2*cl s 0 (p.1-p.2)) (volume.prod volume) :=
  ((f.tensor f).mul_slow ((cl_tr hs 0).rapid.slow.comp (by fun_prop : Tempered fun p : Space × Space => p.1-p.2))).integrable
lemma heat (f : Rapid F) (hs : 0<s) : ∫ k, ek s k*‖ft F k‖^2 = HB s F F := by
  apply Complex.ofReal_injective
  --> ⊢ ↑(∫ (k : Space), ek s k * ‖ft F k‖ ^ 2) = ↑(HB s F F)
  rw [HB, if_neg hs.ne', ← integral_prod _ (ffk f hs), ← integral_complex_ofReal, ← integral_complex_ofReal]
  --> ⊢ ∫ (x : Space), ↑(ek s x * ‖ft F x‖ ^ 2) = ∫ (x : Space × Space), ↑(F x.1 * F x.2 * cl s 0 (x.1 - x.2)) ∂volume.prod volume
  simp only [Complex.ofReal_mul (F _*F _), ← ek_ft hs, ← integral_const_mul]
  --> ⊢ … = ∫ (x : Space × Space), ∫ (a : Space), ↑(F x.1 * F x.2) * (↑(ek s a) * Complex.exp (↑(-2 * π * inner ℝ (x.1 - x.2) a) * Complex.I)) ∂volume.prod volume
  rw [integral_integral_swap]
  --> ⊢ … = ∫ (y : Space), ∫ (x : Space × Space), ↑(F x.1 * F x.2) * (↑(ek s y) * Complex.exp (↑(-2 * π * inner ℝ (x.1 - x.2) y) * Complex.I)) ∂volume.prod volume
  · congr 1; ext k
    --> k : Space
    --> ⊢ ↑(ek s k * ‖ft F k‖ ^ 2) = ∫ (x : Space × Space), ↑(F x.1 * F x.2) * (↑(ek s k) * Complex.exp (↑(-2 * π * inner ℝ (x.1 - x.2) k) * Complex.I)) ∂volume.prod volume
    rw [Complex.ofReal_mul, Complex.ofReal_pow, ← Complex.mul_conj', ft, Real.fourier_eq', ← integral_conj, ← integral_prod_mul, ← integral_const_mul]
    --> ⊢ ∫ (a : Space × Space), ↑(ek s k) * (Complex.exp (↑(-2 * π * inner ℝ a.1 k) * Complex.I) • ↑(F a.1) * (starRingEnd ℂ) (Complex.exp (↑(-2 * π * inner ℝ a.2 k) * Complex.I) • ↑(F a.2))) ∂volume.prod volume = …
    congr 1; ext p
    --> p : Space × Space
    --> ⊢ ↑(ek s k) * (Complex.exp (↑(-2 * π * inner ℝ p.1 k) * Complex.I) • ↑(F p.1) * (starRingEnd ℂ) (Complex.exp (↑(-2 * π * inner ℝ p.2 k) * Complex.I) • ↑(F p.2))) = ↑(F p.1 * F p.2) * (↑(ek s k) * Complex.exp (↑(-2 * π * inner ℝ (p.1 - p.2) k) * Complex.I))
    simp only [smul_eq_mul, map_mul, ← Complex.exp_conj, Complex.conj_ofReal, Complex.conj_I, inner_sub_left]
    --> ⊢ ↑(ek s k) * (… * ↑(F p.1) * (Complex.exp (↑(-2 * π * inner ℝ p.2 k) * -Complex.I) * ↑(F p.2))) = ↑(F p.1 * F p.2) * (↑(ek s k) * Complex.exp (↑(-2 * π * (inner ℝ p.1 k - inner ℝ p.2 k)) * Complex.I))
    rw [mul_mul_mul_comm, ← Complex.exp_add]; push_cast; /-> ⊢ ↑(ek s k) * (Complex.exp (-2 * ↑π * ↑(inner ℝ p.1 k) * Complex.I + -2 * ↑π * ↑(inner ℝ p.2 k) * -Complex.I) * (↑(F p.1) * ↑(F p.2))) = ↑(F p.1) * ↑(F p.2) * (↑(ek s k) * Complex.exp (-2 * ↑π * (↑(inner ℝ p.1 k) - ↑(inner ℝ p.2 k)) * Complex.I)) -/ ring_nf
  --> ⊢ Integrable (Function.uncurry fun x a => …) ((volume.prod volume).prod volume)
  · have := f.measurable
    --> this : Measurable F
    refine ((f.integrable.mul_prod f.integrable).mul_prod (ek_i hs)).mono (Measurable.aestronglyMeasurable (by unfold Function.uncurry ek; fun_prop)) (.of_forall fun p => ?_)
    --> p : (Space × Space) × Space  ⊢ ‖Function.uncurry (fun x a => …) p‖ ≤ ‖F p.1.1 * F p.1.2 * ek s p.2‖
    simp only [Function.uncurry, norm_mul, Complex.norm_exp_ofReal_mul_I, Complex.norm_real, mul_one, le_rfl]
lemma heat_le (f : Rapid F) (hs : 0<s) : HB s F F ≤ ∫ x, F x*F x := by
  have i : Integrable (fun p : Space × Space => F p.2*F p.2*cl s 0 (p.1-p.2)) (volume.prod volume) :=
    (f.mul_slow f.slow).integrable.convolution_integrand (.mul ℝ ℝ) (cl_tr hs 0).rapid.integrable
  have e : ∫ p : Space × Space, F p.2*F p.2*cl s 0 (p.1-p.2) ∂(volume.prod volume) = ∫ x, F x*F x := by
    rw [integral_prod_symm _ i]; /-> ⊢ ∫ (y : Space) (x : Space), F (x, y).2 * F (x, y).2 * cl s 0 ((x, y).1 - (x, y).2) = ∫ (x : Space), F x * F x -/ simp only [integral_const_mul, integral_sub_right_eq_self (cl s 0), cl_int hs, mul_one]
  have e' := (integral_prod_swap _).trans e
  --> e' : ∫ (z : Space × Space), F z.swap.2 * F z.swap.2 * cl s 0 (z.swap.1 - z.swap.2) ∂volume.prod volume = ∫ (x : Space), F x * F x
  have := integral_mono ((ffk f hs).const_mul 2) (i.add i.swap) fun p => by
    --> p : Space × Space
    --> ⊢ 2 * (F p.1 * F p.2 * cl s 0 (p.1 - p.2)) ≤ ((fun p => F p.2 * F p.2 * cl s 0 (p.1 - p.2)) + (fun p => F p.2 * F p.2 * cl s 0 (p.1 - p.2)) ∘ Prod.swap) p
    simp only [Pi.add_apply, Function.comp, Prod.swap, cl0]; rw [cl_comm (P := p.2)]
    --> ⊢ 2 * (F p.1 * F p.2 * cl s p.1 p.2) ≤ F p.2 * F p.2 * cl s p.1 p.2 + F p.1 * F p.1 * cl s p.1 p.2
    have := mul_nonneg (sq_nonneg (F p.1-F p.2)) (show 0 ≤ cl s p.1 p.2 from (hk_pos hs _).le); /-> this : 0 ≤ (F p.1 - F p.2) ^ 2 * cl s p.1 p.2 -/ linarith
  --> this : ∫ (x : Space × Space), 2 * (F x.1 * F x.2 * cl s 0 (x.1 - x.2)) ∂volume.prod volume ≤ ∫ (x : Space × Space), ((fun p => F p.2 * F p.2 * cl s 0 (p.1 - p.2)) + (fun p => F p.2 * F p.2 * cl s 0 (p.1 - p.2)) ∘ Prod.swap) x ∂volume.prod volume
  rw [integral_add' i i.swap, integral_const_mul, integral_prod _ (ffk f hs)] at this
  --> this : 2 * ∫ (x : Space) (y : Space), F (x, y).1 * F (x, y).2 * cl s 0 ((x, y).1 - (x, y).2) ≤ ∫ (a : Space × Space), F a.2 * F a.2 * cl s 0 (a.1 - a.2) ∂volume.prod volume + ∫ (a : Space × Space), (… ∘ Prod.swap) a ∂volume.prod volume
  simp only [Function.comp] at this
  --> this : 2 * ∫ (x : Space) (y : Space), F x * F y * cl s 0 (x - y) ≤ … + ∫ (a : Space × Space), F a.swap.2 * F a.swap.2 * cl s 0 (a.swap.1 - a.swap.2) ∂volume.prod volume
  rw [HB, if_neg hs.ne']; /-> ⊢ ∫ (x : Space) (y : Space), F x * F y * cl s 0 (x - y) ≤ ∫ (x : Space), F x * F x -/ linarith
def sw (h : Test u) : SchwartzMap Space ℂ := (h.compact.comp_left (g := Complex.ofReal) rfl).toSchwartzMap (Complex.ofRealCLM.contDiff.comp h.smooth)
lemma sw_ft (h : Test u) : ft u = ⇑(𝓕 (sw h) : SchwartzMap Space ℂ) := rfl
lemma sw_ap (h : Test u) (x) : sw h x = u x := rfl
lemma pl_i (h : Test u) : Integrable fun k => ‖ft u k‖^2 := by rw [sw_ft h]; /-> ⊢ Integrable (fun k => ‖(𝓕 (sw h)) k‖ ^ 2) volume -/ exact ((𝓕 (sw h) : SchwartzMap Space ℂ).memLp 2 volume).norm.integrable_sq
lemma pl (h : Test u) : ∫ k, ‖ft u k‖^2 = ∫ x, u x^2 := by
  rw [sw_ft h, SchwartzMap.integral_norm_sq_fourier]; /-> ⊢ ∫ (x : Space), ‖(sw h) x‖ ^ 2 = ∫ (x : Space), u x ^ 2 -/ simp [sw_ap]
open LineDeriv in
lemma ft_pd (h : Test u) (j k) : ‖ft (pd (unit j) u) k‖^2 = 4*π^2*k j^2*‖ft u k‖^2 := …  -- left out, as it's proved elsewhere
lemma pars (f : Rapid F) (h : Test u) : ∫ k, inner ℂ (ft F k) (ft u k) = (ip F u : ℂ) := by
  have := VectorFourier.integral_sesq_fourierIntegral_eq_neg_flip (L := innerₗ Space) (μ := volume) (ν := volume) (innerSL ℂ (E := ℂ)) Real.continuous_fourierChar continuous_inner f.integrable.ofReal (𝓕 (sw h)).integrable
  --> this : ∫ (ξ : Space), ((innerSL ℂ) (VectorFourier.fourierIntegral 𝐞 volume (innerₗ Space) (fun x => ↑(F x)) ξ)) ((𝓕 (sw h)) ξ) = ∫ (x : Space), ((innerSL ℂ) ↑(F x)) (VectorFourier.fourierIntegral 𝐞 volume (-(innerₗ Space).flip) (⇑(𝓕 (sw h))) x)
  refine this.trans ?_
  --> ⊢ ∫ (x : Space), ((innerSL ℂ) ↑(F x)) (VectorFourier.fourierIntegral 𝐞 volume (-(innerₗ Space).flip) (⇑(𝓕 (sw h))) x) = ↑(ip F u)
  rw [ip, ← integral_complex_ofReal]; congr 1; ext x
  --> x : Space  ⊢ … = ↑(F x * u x)
  have e : 𝓕⁻ (𝓕 (sw h)) x = u x := by simp [sw_ap]
  rw [SchwartzMap.fourierInv_coe] at e
  --> e : 𝓕⁻ (⇑(𝓕 (sw h))) x = ↑(u x)
  rw [flip_innerₗ]; refine (congrArg (innerSL ℂ (F x : ℂ)) e).trans ?_; /-> ⊢ ((innerSL ℂ) ↑(F x)) ↑(u x) = ↑(F x * u x) -/ simp [mul_comm]
def L0 (κ : ℝ) (u : Fn) : ℝ := ∫ x, (gradSq u x/2+κ*u x^2)
lemma green0 {n κ θ} {c s : ℕ → ℝ} (hκ : 0<κ) (hθ : 0<θ) (hs : ∀ j<n, 0≤ s j ∧ 0≤c j)
    (H : ∀ y, 0≤y → 1 ≤ (2*y+κ)*∑ j ∈ range n, c j*exp (-s j*y)) (f : Rapid F) (h : Test u) :
    2*ip F u ≤ θ*L0 κ u+GB n c s F F/θ := by
  have t (j) : Test (pd (unit j) u) := by fun_prop
  have iu : Integrable (ft u) := (𝓕 (sw h)).integrable
  have i0 : Integrable fun k => ‖ft F k‖*‖ft u k‖ := iu.norm.bdd_mul (ft_c f).norm.aestronglyMeasurable (.of_forall fun k => by rw [norm_norm]; /-> k : Space  ⊢ ‖ft F k‖ ≤ ?m.172 -/ exact ft_b k)
  have a : ip F u ≤ ∫ k, ‖ft F k‖*‖ft u k‖ := by
    have := norm_integral_le_of_norm_le i0 (.of_forall fun k => norm_inner_le_norm (𝕜 := ℂ) (ft F k) (ft u k))
    --> this : ‖∫ (x : Space), inner ℂ (ft F x) (ft u x)‖ ≤ ∫ (x : Space), ‖ft F x‖ * ‖ft u x‖
    rw [pars f h, Complex.norm_real] at this; /-> this : ‖ip F u‖ ≤ ∫ (x : Space), ‖ft F x‖ * ‖ft u x‖ -/ exact (le_abs_self _).trans this
  have e1 (ε) (hε : 0≤ε) (k) : ek ε k ≤ 1 := exp_le_one_iff.2 (by rw [neg_mul, neg_nonpos]; /-> ε : ℝ;  hε : 0 ≤ ε;  k : Space  ⊢ 0 ≤ π ^ 2 * ε * ‖k‖ ^ 2 -/ positivity)
  have e0 (ε k) : 0 < ek ε k := exp_pos _
  have i1 := (integrable_finsetSum univ fun j _ => pl_i (t j)).div_const 2
  --> i1 : Integrable (fun x => (∑ i, ‖ft (pd (unit i) u) x‖ ^ 2) / 2) volume
  have i2 := (pl_i h).const_mul κ
  --> i2 : Integrable (fun x => κ * ‖ft u x‖ ^ 2) volume
  have l : L0 κ u = ∫ k, ((∑ j, ‖ft (pd (unit j) u) k‖^2)/2+κ*‖ft u k‖^2) := by
    rw [integral_add i1 i2, integral_div, integral_finsetSum _ fun j _ => pl_i (t j)]
    --> ⊢ L0 κ u = (∑ i, ∫ (a : Space), ‖ft (pd (unit i) u) a‖ ^ 2) / 2 + ∫ (a : Space), κ * ‖ft u a‖ ^ 2
    simp (disch := fun_prop) only [L0, gradSq, integral_add, integral_div, integral_const_mul, pl h, pl (t _), integral_finsetSum]
  have b (ε) (hε : 0<ε) : 2*∫ k, ek ε k*(‖ft F k‖*‖ft u k‖) ≤ θ*L0 κ u+GB n c s F F/θ := by
    have p (j) (hj : j ∈ range n) : 0<s j+ε := by linarith [(hs j (mem_range.1 hj)).1]
    have i3 := fun j hj => (ekf_i f (p j hj)).const_mul (c j)
    --> i3 : ∀ j ∈ range n, Integrable (fun x => c j * (ek (s j + ε) x * ‖ft F x‖ ^ 2)) volume
    have i4 := (integrable_finsetSum _ i3).div_const θ
    --> i4 : Integrable (fun x => (∑ i ∈ range n, c i * (ek (s i + ε) x * ‖ft F x‖ ^ 2)) / θ) volume
    have i5 := (i1.fun_add i2).const_mul θ
    --> i5 : Integrable (fun x => θ * ((∑ i, ‖ft (pd (unit i) u) x‖ ^ 2) / 2 + κ * ‖ft u x‖ ^ 2)) volume
    rw [← integral_const_mul]
    --> ⊢ ∫ (a : Space), 2 * (ek ε a * (‖ft F a‖ * ‖ft u a‖)) ≤ θ * L0 κ u + GB n c s F F / θ
    refine (integral_mono_of_nonneg (.of_forall fun k => by have := e0 ε k; simp only [Pi.zero_apply]; positivity) (i5.fun_add i4) (.of_forall fun k => ?_)).trans ?_
    --> k : Space
    --> ⊢ 2 * (ek ε k * (‖ft F k‖ * ‖ft u k‖)) ≤ (fun i => θ * ((∑ i_1, ‖ft (pd (unit i_1) u) i‖ ^ 2) / 2 + κ * ‖ft u i‖ ^ 2) + (∑ i_1 ∈ range n, c i_1 * (ek (s i_1 + ε) i * ‖ft F i‖ ^ 2)) / θ) k
    · have H := H (π^2*‖k‖^2) (by positivity)
      --> H : 1 ≤ (2 * (π ^ 2 * ‖k‖ ^ 2) + κ) * ∑ j ∈ range n, c j * rexp (-s j * (π ^ 2 * ‖k‖ ^ 2))
      have x : ∑ j ∈ range n, c j*(ek (s j+ε) k*‖ft F k‖^2) = (∑ j ∈ range n, c j*exp (-s j*(π^2*‖k‖^2)))*(ek ε k*‖ft F k‖^2) := by
        rw [sum_mul]; refine scr fun j _ => ?_; simp only [ek]; rw [mul_assoc (c j), ← mul_assoc (exp _), ← exp_add]; /-> j : ℕ;  x✝ : j < n  ⊢ c j * (rexp (-(π ^ 2 * (s j + ε)) * ‖k‖ ^ 2) * ‖ft F k‖ ^ 2) = c j * (rexp (-s j * (π ^ 2 * ‖k‖ ^ 2) + -(π ^ 2 * ε) * ‖k‖ ^ 2) * ‖ft F k‖ ^ 2) -/ ring_nf
      have y : (∑ j, ‖ft (pd (unit j) u) k‖^2)/2+κ*‖ft u k‖^2 = (2*(π^2*‖k‖^2)+κ)*‖ft u k‖^2 := by
        simp only [ft_pd h, EuclideanSpace.real_norm_sq_eq, Fin.sum_univ_three]; /-> ⊢ (4 * π ^ 2 * k.ofLp 0 ^ 2 * ‖ft u k‖ ^ 2 + 4 * π ^ 2 * k.ofLp 1 ^ 2 * ‖ft u k‖ ^ 2 + 4 * π ^ 2 * k.ofLp 2 ^ 2 * ‖ft u k‖ ^ 2) / 2 + κ * ‖ft u k‖ ^ 2 = (2 * (π ^ 2 * (k.ofLp 0 ^ 2 + k.ofLp 1 ^ 2 + k.ofLp 2 ^ 2)) + κ) * ‖ft u k‖ ^ 2 -/ ring
      simp only [x, y]
      --> ⊢ … ≤ θ * ((2 * (π ^ 2 * ‖k‖ ^ 2) + κ) * ‖ft u k‖ ^ 2) + (∑ j ∈ range n, c j * rexp (-s j * (π ^ 2 * ‖k‖ ^ 2))) * (ek ε k * ‖ft F k‖ ^ 2) / θ
      have p : 0<2*(π^2*‖k‖^2)+κ := by positivity
      generalize 2*(π^2*‖k‖^2)+κ = L at *
      --> L : ℝ;  H : 1 ≤ L * ∑ j ∈ range n, c j * rexp (-s j * (π ^ 2 * ‖k‖ ^ 2))
      --> y : (∑ j, ‖ft (pd (unit j) u) k‖ ^ 2) / 2 + κ * ‖ft u k‖ ^ 2 = L * ‖ft u k‖ ^ 2;  p : 0 < L
      --> ⊢ … ≤ θ * (L * ‖ft u k‖ ^ 2) + …
      have := e0 ε k; have := e1 ε hε.le k
      --> this✝ : 0 < ek ε k;  this : ek ε k ≤ 1
      grw [← (div_le_iff₀' p).2 H]
      --> ⊢ 2 * (ek ε k * (‖ft F k‖ * ‖ft u k‖)) ≤ θ * (L * ‖ft u k‖ ^ 2) + 1 / L * (ek ε k * ‖ft F k‖ ^ 2) / θ
      have : 0 ≤ ek ε k*(θ*L*‖ft u k‖-‖ft F k‖)^2/(θ*L)+(1-ek ε k)*(θ*L*‖ft u k‖^2) := by have := sub_nonneg.2 this; /-> this : 0 ≤ 1 - ek ε k -/ positivity
      rw [← sub_nonneg]; refine this.trans_eq ?_; field_simp; /-> ⊢ ek ε k * (θ * L * ‖ft u k‖ - ‖ft F k‖) ^ 2 + θ ^ 2 * L ^ 2 * ‖ft u k‖ ^ 2 * (1 - ek ε k) = θ ^ 2 * L ^ 2 * ‖ft u k‖ ^ 2 + ek ε k * ‖ft F k‖ ^ 2 - ek ε k * θ * L * ‖ft u k‖ * ‖ft F k‖ * 2 -/ ring
    --> ⊢ ∫ (a : Space), θ * ((∑ i, ‖ft (pd (unit i) u) a‖ ^ 2) / 2 + κ * ‖ft u a‖ ^ 2) + (∑ i ∈ range n, c i * (ek (s i + ε) a * ‖ft F a‖ ^ 2)) / θ ≤ θ * L0 κ u + GB n c s F F / θ
    · rw [integral_add i5 i4, integral_const_mul, ← l, integral_div, integral_finsetSum _ i3, GB]
      --> ⊢ θ * L0 κ u + (∑ i ∈ range n, ∫ (a : Space), …) / θ ≤ θ * L0 κ u + (∑ j ∈ range n, c j * HB (s j) F F) / θ
      gcongr with j hj
      --> j : ℕ;  hj : j ∈ range n  ⊢ ∫ (a : Space), c j * (ek (s j + ε) a * ‖ft F a‖ ^ 2) ≤ c j * HB (s j) F F
      obtain ⟨x, y⟩ := hs j (mem_range.1 hj)
      --> x : 0 ≤ s j;  y : 0 ≤ c j
      rw [integral_const_mul]; gcongr
      --> ⊢ ∫ (a : Space), ek (s j + ε) a * ‖ft F a‖ ^ 2 ≤ HB (s j) F F
      rcases x.eq_or_lt with x|x
      --> x : 0 = s j
      · rw [heat f (p j hj)]; refine (heat_le f (p j hj)).trans ?_; /-> ⊢ ∫ (x : Space), F x * F x ≤ HB (s j) F F -/ simp [HB, ← x]
      --> x : 0 < s j
      · rw [← heat f x]; refine integral_mono (ekf_i f (p j hj)) (ekf_i f x) fun k => ?_
        --> k : Space  ⊢ ek (s j + ε) k * ‖ft F k‖ ^ 2 ≤ ek (s j) k * ‖ft F k‖ ^ 2
        simp only [ek]; gcongr; /-> ⊢ s j ≤ s j + ε -/ linarith
  have T : Tendsto (fun ε => ∫ k, ek ε k*(‖ft F k‖*‖ft u k‖)) (𝓝[>] 0) (𝓝 (∫ k, ‖ft F k‖*‖ft u k‖)) := by
    refine tendsto_integral_filter_of_dominated_convergence _ (.of_forall fun ε => .mul (Continuous.aestronglyMeasurable (by unfold ek; fun_prop)) i0.1) (eventually_nhdsWithin_of_forall fun ε hε => .of_forall fun k => ?_) i0 (.of_forall fun k => ?_)
    --> ε : ℝ;  hε : ε ∈ Set.Ioi 0;  k : Space  ⊢ ‖ek ε k * (‖ft F k‖ * ‖ft u k‖)‖ ≤ ‖ft F k‖ * ‖ft u k‖
    · have := e0 ε k; rw [norm_of_nonneg (by positivity)]; /-> this : 0 < ek ε k  ⊢ ek ε k * (‖ft F k‖ * ‖ft u k‖) ≤ ‖ft F k‖ * ‖ft u k‖ -/ exact mul_le_of_le_one_left (by positivity) (e1 ε (le_of_lt hε) k)
    --> k : Space  ⊢ Tendsto (fun n => ek n k * (‖ft F k‖ * ‖ft u k‖)) (𝓝[>] 0) (𝓝 (‖ft F k‖ * ‖ft u k‖))
    · exact (Continuous.tendsto' (by unfold ek; fun_prop) _ _ (by simp [ek])).mono_left nhdsWithin_le_nhds
  have := le_of_tendsto (T.const_mul 2) (eventually_nhdsWithin_of_forall b)
  --> this : 2 * ∫ (k : Space), ‖ft F k‖ * ‖ft u k‖ ≤ θ * L0 κ u + GB n c s F F / θ
  linarith
lemma green {n κ θ} {c s : ℕ → ℝ} (hκ : 0<κ) (hθ : 0<θ) (hs : ∀ j<n, 0≤ s j ∧ 0≤c j)
    (H : ∀ y, 0≤y → 1 ≤ (2*y+κ)*∑ j ∈ range n, c j*exp (-s j*y)) (f : Rapid F) (h : Trial u) :
    2*ip F u ≤ θ*L0 κ u+GB n c s F F/θ := by
  obtain ⟨U, a⟩ := h.exists_approximates
  --> U : ℕ → Space → ℝ;  a : Approximates U u
  exact le_of_tendsto_of_tendsto' ((a.value.integral_mul f.weight).const_mul 2) ((((a.gradSq.div_const 2).add (a.value.sq.const_mul κ)).integral.const_mul θ).add_const _) fun m => green0 hκ hθ hs H f (a.test m)
end W
end
end

-- Module Ob
def Ob.Facts : Prop :=
  ((∀ «j» : ℕ, «j» < (Numerics.«nQ») → (((0 : ℝ) ≤ (Numerics.«qs» «j»)) ∧ ((0 : ℝ) ≤ (Numerics.«qc» «j»)))) ∧ (((0 : ℕ) < (Numerics.«nQ»)) ∧ (((Numerics.«qs» (0 : ℕ)) = (0 : ℝ)) ∧ (((Numerics.«ym» (0 : ℕ)) = (0 : ℝ)) ∧ ((1 : ℝ) ≤ ((((2 : ℝ) * (Numerics.«ym» (20000 : ℕ))) + … (the rest restates the numerics in Lean)
section
noncomputable section
namespace W
open QM Real Finset Numerics
structure HH : Prop where
  ce : Ce.Facts
  po : Po.Facts
  si : Si.Facts
  ob : Ob.Facts
def bf (n m : ℕ) (x y : ℕ → ℝ) (A : ℕ → ℕ → ℝ) : ℝ := ∑ i ∈ range n, x i*∑ j ∈ range m, y j*A i j
section
variable {n m : ℕ} {x y : ℕ → ℝ} (A B : ℕ → ℕ → ℝ)
lemma bf_add : bf n m x y (fun i j => A i j+B i j)=bf n m x y A+bf n m x y B := by simp only [bf, mul_add, sum_add_distrib]
lemma bf_sub : bf n m x y (fun i j => A i j-B i j)=bf n m x y A-bf n m x y B := by simp only [bf, mul_sub, sum_sub_distrib]
lemma bf_mul (c : ℝ) : bf n m x y (fun i j => c*A i j)=c*bf n m x y A := by unfold bf; sn; /-> ⊢ ∑ x_1 ∈ range n, ∑ i ∈ range m, x x_1 * (y i * (c * A x_1 i)) = ∑ x_1 ∈ range n, ∑ i ∈ range m, c * (x x_1 * (y i * A x_1 i)) -/ sc
lemma bf_sum (I : Finset ℕ) (A : ℕ → ℕ → ℕ → ℝ) : bf n m x y (fun i j => ∑ k ∈ I, A k i j)=∑ k ∈ I, bf n m x y (A k) := by simp only [bf, mul_sum, sum_comm (s := range _) (t := I)]
lemma bf_out (a b : ℕ → ℝ) : bf n m x y (fun i j => a i*b j)=(∑ i ∈ range n, x i*a i)*∑ j ∈ range m, y j*b j := by rw [bf, sum_mul]; sn; sc
lemma bf_t : bf n m x y A=bf m n y x fun i j => A j i := by unfold bf; sn; rw [sum_comm]; /-> ⊢ ∑ y_1 ∈ range m, ∑ x_1 ∈ range n, x x_1 * (y y_1 * A x_1 y_1) = ∑ x_1 ∈ range m, ∑ i ∈ range n, y x_1 * (x i * A i x_1) -/ sc
lemma bf_dg (d : ℕ → ℝ) : bf n n x x (fun i j => if i=j then d i else 0)=∑ i ∈ range n, d i*x i^2 := scr fun i h => by simp [h]; /-> ⊢ x i * (x i * d i) = d i * x i ^ 2 -/ ring
lemma bf_r (r : ℕ) (K : ℕ → ℕ → ℝ) : bf n m x (fun j => ∑ a ∈ range r, y a*K a j) A = bf n r x y fun i a => ∑ j ∈ range m, K a j*A i j := scr fun i _ => by sn; rw [sum_comm]; /-> ⊢ ∑ y_1 ∈ range r, ∑ x_1 ∈ range m, x i * (y y_1 * K y_1 x_1 * A i x_1) = ∑ x_1 ∈ range r, ∑ i_1 ∈ range m, x i * (y x_1 * (K x_1 i_1 * A i i_1)) -/ sc
lemma bf_l (r : ℕ) (K : ℕ → ℕ → ℝ) : bf n m (fun j => ∑ a ∈ range r, x a*K a j) y A = bf r m x y fun a i => ∑ j ∈ range n, K a j*A j i := by rw [bf_t, bf_r, bf_t]
variable {A B}
lemma bf_psd (h : psd n A) (x) : 0≤bf n n x x A := (h x).trans_eq (by unfold bf; sn; /-> ⊢ ∑ i ∈ range n, ∑ j ∈ range n, x i * A i j * x j = ∑ x_1 ∈ range n, ∑ i ∈ range n, x x_1 * (x i * A x_1 i) -/ sc)
lemma bf_e (h : ∀ i<n, ∀ j< m, A i j=B i j) : bf n m x y A=bf n m x y B := scr fun i a => by congr 1; /-> ⊢ ∑ j ∈ range m, y j * A i j = ∑ j ∈ range m, y j * B i j -/ exact scr fun j b => by rw [h i a j b]
lemma Bil.bf {B} (h : Bil B) {F G} (f : ∀ i, Rapid (F i)) (g : ∀ i, Rapid (G i)) : B (cb n F x) (cb m G y)=bf n m x y fun i j => B (F i) (G j) := h.lr f g _ _ _ _
end
lemma Bil.sm {B} (h : Bil B) {F G : Fn} (f : Rapid F) (g : Rapid G) (c : ℝ) : B G (fun x => c*F x)=c*B G F := by
  have := h.r (fun _ => f) g 1 fun _ => c
  --> this : B G (cb 1 (fun x => F) fun x => c) = ∑ i ∈ range 1, c * B G F
  unfold cb at this; /-> this : (B G fun x => ∑ i ∈ range 1, (fun x => c) i * (fun x => F) i x) = ∑ i ∈ range 1, c * B G F -/ simpa using this
lemma Bil.sl {B} (h : Bil B) {F G : Fn} (f : Rapid F) (g : Rapid G) (c : ℝ) : B (fun x => c*F x) G=c*B F G := by rw [h.symm (f.const_mul c) g, h.sm f g, h.symm g f]
lemma BS_p (p) : 0<BS p := exp_pos _
lemma ms_p {s t} (a : 0<s) (b : 0<t) : 0< ms s t := by unfold ms; positivity
def pm (p : ℕ) : Fn := cl (PS p) (pt (PX p))
def At (a : ℕ) : Fn := if a<nC then cell a else pm (a-nC)
def bb (p : ℕ) : Fn := cl (BS p) (pt (BX p))
def Bp (p : ℕ) : Fn := fun x => rho p*bb p x
lemma bb_t (p) : Trial (bb p) := cl_tr (BS_p p) _
lemma bb_r (p) : Rapid (bb p) := (bb_t p).rapid
lemma Bp_t (p) : Trial (Bp p) := (bb_t p).const_mul _
lemma Bp_r (p) : Rapid (Bp p) := (Bp_t p).rapid
def Vc (j : ℕ) : Fn := cb (vln j) (fun i => At (vst j+i)) (vcf j)
def VF (a : ℕ) : Fn := cb nF (fun i => At (nC+(nP+i))) (VC a)
def Ev (a : ℕ) : Fn := fun x => cb n1 (fun i => Vc (nT+i)) (YY a) x+VF a x
def Pt (k a : ℕ) : Fn := cb (fn k) (fun i => bb (fb (fo k+i))) fun i => FT (fo k+i) a
lemma Pt_r (k a) : Rapid (Pt k a) := cb_r (fun _ => bb_r _) _
def ph (i : ℕ) : Fn := cb nP bb (AV i)
lemma ph_r (i) : Rapid (ph i) := cb_r bb_r _
abbrev GF := GB nQ qc qs
lemma pm_b {p} (h : p<nP) : pm p=bb p := by unfold pm PX; /-> ⊢ cl (PS p) (pt fun k => have i := p - nP; have j := i - nF; if p < nP then BX p k else if i < nF then mx (WS (fk i)) (BS (fb i)) (WX (fk i) k) (BX (fb i) k) else mx (zS (ez j)) (rexp (ele j)) (zX (ez j) k) (EX j k)) = bb p -/ simp [PS, h, bb]
lemma At_p (p) : At (nC+p)=pm p := by simp [At]
lemma BO_e (p q) : ip (bb p) (bb q)=BO p q := by rw [BO, ← npt]; /-> ⊢ ip (bb p) (bb q) = hk (BS p + BS q) (‖pt (BX p) - pt (BX q)‖ ^ 2) -/ exact cl_ov (BS_p p) (BS_p q)
lemma W3_e (k p q) : wp (wk k) (bb p) (bb q)=W3 k p q := by
  simp only [wp, bb, cl_mul (BS_p p) (BS_p q), mul_left_comm (wk _ _), integral_const_mul]
  --> ⊢ hk (BS p + BS q) (∑ k ∈ range 3, (BX p k - BX q k) ^ 2) * ∫ (a : Space), wk k a * cl (BS p * BS q / (BS p + BS q)) (pt fun k => (BS q * BX p k + BS p * BX q k) / (BS p + BS q)) a = W3 k p q
  rw [wk, ← ms, cl_ov (WS_p k) (ms_p (BS_p p) (BS_p q)), npt]; /-> ⊢ … * hk (WS k + ms (BS p) (BS q)) (∑ k_1 ∈ range 3, (WX k k_1 - (BS q * BX p k_1 + BS p * BX q k_1) / (BS p + BS q)) ^ 2) = W3 k p q -/ rfl
lemma Vc_a {i} (h : i< mA) : Vc (nT+i)=ph i := by
  ext x; simp [Vc, cb, vln, vst, vcf, h, ph, At_p]; /-> x : Space  ⊢ ∑ x_1 ∈ range nP, AV i x_1 * pm x_1 x = ∑ i_1 ∈ range nP, AV i i_1 * bb i_1 x -/ exact scr fun p hp => by rw [pm_b hp]
lemma Vc_c {i} (h : i<nC) : Vc (nT+(mA+i))=cell i := by ext x; /-> x : Space  ⊢ Vc (nT + (mA + i)) x = cell i x -/ simp [Vc, cb, vln, vst, vcf, h, At]
def Ho (u : Fn) : ℝ := 0.9999*L0 kap u+(∫ x, VG x*u x^2)-(∫ x, om x*(pd (unit 2) u x*pd (unit 2) u x))/12
def ew (k : ℕ) (p q : Fn) : ℝ := (wc k^2/we k-wc k)*wp (wk k) p p+2*(wc k-wc k^2/we k)*wp (wk k) q p+wc k^2/we k*wp (wk k) q q
lemma Bp_d (p) : Differentiable ℝ (Bp p) := (cl_sm _ _).const_mul _
lemma TD_e {b : ℝ} (hb : 0≤b) (d : Fin 3) (c) : wp (fun x => exp (-b*x 2^2)) (pd (unit d) (cb nP Bp c)) (pd (unit d) (cb nP Bp c)) = bf nP nP c c (TD b d) := by
  have w : Weight fun x : Space => exp (-b*x 2^2) := (Tempered.exp (by fun_prop) 0 fun x : Space => by nlinarith [sq_nonneg (x 2)]).slow.weight
  have : pd (unit d) (cb nP Bp c)=cb nP (fun i => pd (unit d) (Bp i)) c := by
    ext x; unfold cb; rw [pd_sum _ fun i _ => (Bp_d i x).const_mul _]; /-> x : Space  ⊢ ∑ i ∈ range nP, pd (unit d) (fun y => c i * Bp i y) x = ∑ i ∈ range nP, c i * (fun i => pd (unit d) (Bp i)) i x -/ simp only [pd_const_mul]
  rw [this, (wp_b w).bf (fun i => .pd (Bp_t i) _) fun i => .pd (Bp_t i) _]
  --> ⊢ (bf nP nP c c fun i j => wp (fun x => rexp (-b * x.ofLp 2 ^ 2)) (pd (unit d) (Bp i)) (pd (unit d) (Bp j))) = bf nP nP c c (TD b ↑d)
  refine bf_e fun p _ q _ => ?_
  --> p : ℕ;  x✝¹ : p < nP;  q : ℕ;  x✝ : q < nP
  --> ⊢ wp (fun x => rexp (-b * x.ofLp 2 ^ 2)) (pd (unit d) (Bp p)) (pd (unit d) (Bp q)) = TD b (↑d) p q
  have := dcl (BS_p p) (BS_p q) hb (BX p) (BX q) d
  --> this : ∫ (x : Space), rexp (-b * x.ofLp 2 ^ 2) * (pd (unit d) (cl (BS p) (pt (BX p))) x * pd (unit d) (cl (BS q) (pt (BX q))) x) = 4 / (BS p * BS q) * hk (BS p) 0 * hk (BS q) 0 * ∏ k ∈ range 3, dd3 (BS p) (BS q) (BX p k) (BX q k) (if k = 2 then b else 0) (if k = ↑d then 1 else 0)
  rw [TD, ← this, ← integral_const_mul, wp]; unfold Bp bb; congr 1; ext x; simp only [pd_const_mul]; /-> x : Space  ⊢ rexp (-b * x.ofLp 2 ^ 2) * (rho p * pd (unit d) (cl (BS p) (pt (BX p))) x * (rho q * pd (unit d) (cl (BS q) (pt (BX q))) x)) = rho p * rho q * (rexp (-b * x.ofLp 2 ^ 2) * (pd (unit d) (cl (BS p) (pt (BX p))) x * pd (unit d) (cl (BS q) (pt (BX q))) x)) -/ ring
variable (H : HH)
include H
lemma PS_p (p) : 0<PS p := by
  simp only [PS]; split_ifs; exact BS_p _; exact ms_p (WS_p _) (BS_p _); /-> h✝¹ : ¬p < nP;  h✝ : ¬p - nP < nF  ⊢ 0 < ms (zS (ez (p - nP - nF))) (rexp (ele (p - nP - nF))) -/ exact ms_p (zS_p H.po _) (exp_pos _)
lemma pm_r (p) : Rapid (pm p) := (cl_tr (PS_p H p) _).rapid
lemma At_r (a) : Rapid (At a) := by unfold At; split_ifs; exact bx_r _ _; /-> h✝ : ¬a < nC  ⊢ Rapid (pm (a - nC)) -/ exact pm_r H _
lemma Vc_r (j) : Rapid (Vc j) := cb_r (fun _ => At_r H _) _
lemma VF_r (j) : Rapid (VF j) := cb_r (fun _ => At_r H _) _
lemma Ev_r (j) : Rapid (Ev j) := (cb_r (fun _ => Vc_r H _) _).add (VF_r H _)
lemma GF_b : Bil GF := GB_b fun j h => (H.ob.1.1 j h).1
lemma cell_o {a} (h : a<nC) : ∀ k<3, lo (cnode a) k<hi (cnode a) k := H.ce.2.1 _ (H.ce.2.2.2.2.2.2.1 a h)
lemma Hcp_e {a j} (h : a<nC) (hj : j<nQ) (p) : HB (qs j) (cell a) (pm p)=Hcp (cnode a) p j := by
  have q := (H.ob.1.1 j hj).1; have r := PS_p H p
  --> q : 0 ≤ qs j;  r : 0 < PS p
  rw [pm, HB_cl q r, cell, bx_cl (by positivity) (cell_o H h), Hcp, prod_range]
  --> ⊢ ∏ k, (Ph (PS p + qs j) (hi (cnode a) ↑k - (pt (PX p)).ofLp k) - Ph (PS p + qs j) (lo (cnode a) ↑k - (pt (PX p)).ofLp k)) = ∏ i, (ER p j (nhi (cnode a) ↑i) - ER p j (nlo (cnode a) ↑i))
  refine prod_congr rfl fun k _ => ?_
  --> k : Fin 3;  x✝ : k ∈ univ  ⊢ … - … = ER p j (nhi (cnode a) ↑k) - ER p j (nlo (cnode a) ↑k)
  obtain ⟨x, y⟩ := H.ob.2.2.2.1 a h k k.2
  --> x : ax (nlo (cnode a) ↑k) = ↑k;  y : ax (nhi (cnode a) ↑k) = ↑k
  simp only [ER, x, y, pt_ap, lo, hi]
lemma GA0_e {a b} (h : a≤b) : GF (At a) (At b)=GA0 a b := by
  rw [GA0, if_neg (by omega), At, At]; split_ifs with x y y
  --> x : a < nC;  y : b < nC  ⊢ GF (cell a) (cell b) = Gcc (cnode a) (cnode b)
  · exact scr fun j hj => by rw [cell, cell, HB_bx (H.ob.1.1 j hj).1 (cell_o H x) (cell_o H y)]; rfl
  --> x : a < nC;  y : ¬b < nC
  --> ⊢ GF (cell a) (pm (b - nC)) = ∑ j ∈ range nQ, qc j * Hcp (cnode a) (b - nC) j
  · exact scr fun j hj => by rw [Hcp_e H x hj]
  --> x : ¬a < nC;  y : b < nC  ⊢ GF (pm (a - nC)) (cell b) = Gcc (cnode a) (cnode b)
  · omega
  --> x : ¬a < nC;  y : ¬b < nC  ⊢ GF (pm (a - nC)) (pm (b - nC)) = Gpp (a - nC) (b - nC)
  · exact scr fun j hj => by
      --> j : ℕ;  hj : j < nQ
      --> ⊢ qc j * HB (qs j) (pm (a - nC)) (pm (b - nC)) = gt j (PS (a - nC) + PS (b - nC) + qs j) (-Dpp (a - nC) (b - nC))
      have q := (H.ob.1.1 j hj).1; have r := PS_p H (b-nC)
      --> q : 0 ≤ qs j;  r : 0 < PS (b - nC)
      rw [pm, pm, HB_cl q r, cl_ov (PS_p H _) (by positivity), npt, ← add_assoc]
      --> ⊢ qc j * hk (PS (a - nC) + PS (b - nC) + qs j) (∑ k ∈ range 3, (PX (a - nC) k - PX (b - nC) k) ^ 2) = …
      simp only [Numerics.gt, qd, hk, Dpp, sqrt_mul pi_pos.le]; generalize PS (a-nC)+PS (b-nC)+qs j=S; /-> S : ℝ  ⊢ qc j * (rexp ((-∑ k ∈ range 3, (PX (a - nC) k - PX (b - nC) k) ^ 2) / S) / (π * S * (√π * √S))) = qc j / (π * √π) * rexp ((-∑ k ∈ range 3, (PX (a - nC) k - PX (b - nC) k) ^ 2) / S) / (S * √S) -/ ring
lemma GA_e (a b) : GF (At a) (At b)=GA a b := by
  have {a b} (h : a≤b) : GA1 a b=GA0 a b := by unfold GA1 GAt; /-> ⊢ (if nA ≤ b then GA0 a b else if a ≤ nA / 2 then if a + (b - a) < nA then GA0 a (a + (b - a)) else GA0 (nA - 1 - a) (b - a - 1) else if nA - 1 - a + (b + 1) < nA then GA0 (nA - 1 - a) (nA - 1 - a + (b + 1)) else GA0 (nA - 1 - (nA - 1 - a)) (b + 1 - 1)) = GA0 a b -/ split_ifs <;> first | rfl | omega | (congr 1 <;> omega)
  unfold GA; split_ifs with h
  --> h : a ≤ b  ⊢ GF (At a) (At b) = GA1 a b
  · rw [this h, GA0_e H h]
  --> h : ¬a ≤ b  ⊢ GF (At a) (At b) = GA1 b a
  · rw [this (by omega), (GF_b H).symm (At_r H _) (At_r H _), GA0_e H (by omega)]
lemma SA_e (a p) : ip (At a) (pm p)=SA a p := by
  unfold At SA; split_ifs with h
  --> h : a < nC  ⊢ ip (cell a) (pm p) = Hcp (cnode a) p 0
  · rw [← Hcp_e H h H.ob.1.2.1, HB, if_pos H.ob.1.2.2.1]; /-> ⊢ ip (cell a) (pm p) = ∫ (x : Space), cell a x * pm p x -/ rfl
  --> h : ¬a < nC  ⊢ ip (pm (a - nC)) (pm p) = hk (PS (a - nC) + PS p) (Dpp (a - nC) p)
  · rw [Dpp, ← npt]; /-> ⊢ ip (pm (a - nC)) (pm p) = hk (PS (a - nC) + PS p) (‖pt (PX (a - nC)) - pt (PX p)‖ ^ 2) -/ exact cl_ov (PS_p H _) (PS_p H _)
lemma SAt_e (a) {p} (h : p<nP) : ip (At a) (Bp p)=SAt a p := by
  unfold Bp; rw [ip_b.sm (bb_r _) (At_r H _), ← pm_b h, SA_e H]; /-> ⊢ rho p * SA a p = SAt a p -/ rfl
lemma GG_e (j l) : GF (Vc j) (Vc l)=GGt j l := by
  have {j l : ℕ} (h : ¬j < l) : GF (Vc j) (Vc l)=GGu j l := by
    rw [Vc, Vc, (GF_b H).lr (fun _ => At_r H _) fun _ => At_r H _]; /-> ⊢ ∑ i ∈ range (vln j), vcf j i * ∑ j_1 ∈ range (vln l), vcf l j_1 * GF (At (vst j + i)) (At (vst l + j_1)) = GGu j l -/ simp only [GA_e H, GGu, h, if_false]
  unfold GGt; split_ifs with h
  --> h : j < l  ⊢ GF (Vc j) (Vc l) = GGu l j
  · rw [(GF_b H).symm (Vc_r H _) (Vc_r H _), this (by omega)]
  --> h : ¬j < l  ⊢ GF (Vc j) (Vc l) = GGu j l
  · exact this h
lemma GAV_e (j a) : GF (At j) (VF a)=GAV j a := by
  rw [VF, (GF_b H).r (fun _ => At_r H _) (At_r H _)]; simp only [GA_e H, GAV]
  --> ⊢ ∑ x ∈ range nF, VC a x * GA j (nC + (nP + x)) = ∑ i ∈ range nF, if VC a i = 0 then 0 else VC a i * GA j (nC + (nP + i))
  exact scr fun i _ => by split_ifs with h <;> simp [h]
lemma GXV_e (j a) : GF (Vc j) (VF a)=GXV j a := by
  rw [Vc, (GF_b H).l (fun _ => At_r H _) (VF_r H _)]; /-> ⊢ ∑ i ∈ range (vln j), vcf j i * GF (At (vst j + i)) (VF a) = GXV j a -/ simp only [GAV_e H, GXV]
lemma SV_e (j) {a} (h : a<nP) : ip (Vc j) (Bp a)=SV j a := by
  rw [Vc, ip_b.l (fun _ => At_r H _) (Bp_r _)]; /-> ⊢ ∑ i ∈ range (vln j), vcf j i * ip (At (vst j + i)) (Bp a) = SV j a -/ simp only [SAt_e H _ h, SV]
lemma Ev_l {B} (b : Bil B) {G} (g : Rapid G) (a) : B (Ev a) G=∑ i ∈ range n1, YY a i*B (Vc (nT+i)) G+B (VF a) G := by
  unfold Ev; /-> ⊢ B (fun x => cb n1 (fun i => Vc (nT + i)) (YY a) x + VF a x) G = … -/ rw [b.al (cb_r (fun _ => Vc_r H _) _) (VF_r H _) g, b.l (fun _ => Vc_r H _) g]
lemma Ev_rr {B} (b : Bil B) {G} (g : Rapid G) (a) : B G (Ev a)=∑ i ∈ range n1, YY a i*B G (Vc (nT+i))+B G (VF a) := by
  simp only [b.symm g (Ev_r H _), b.symm g (Vc_r H _), b.symm g (VF_r H _), Ev_l H b g]
lemma GE_e (j a) : GF (Vc j) (Ev a)=GE1 j a := by simp only [Ev_rr H (GF_b H) (Vc_r H _), GG_e H, GXV_e H, GE1]
lemma EE_e (a b) : GF (Ev a) (Ev b)=EE a b := by
  rw [Ev_l H (GF_b H) (Ev_r H _), Ev_rr H (GF_b H) (VF_r H _)]
  --> ⊢ ∑ i ∈ range n1, YY a i * GF (Vc (nT + i)) (Ev b) + (∑ i ∈ range n1, YY b i * GF (VF a) (Vc (nT + i)) + GF (VF a) (VF b)) = EE a b
  simp only [GE_e H, (GF_b H).symm (VF_r H _) (Vc_r H _), GXV_e H]
  --> ⊢ ∑ x ∈ range n1, YY a x * GE1 (nT + x) b + (∑ x ∈ range n1, YY b x * GXV (nT + x) a + GF (VF a) (VF b)) = EE a b
  rw [VF, (GF_b H).l (fun _ => At_r H _) (VF_r H _)]; /-> ⊢ … + (… + ∑ i ∈ range nF, VC a i * GF (At (nC + (nP + i))) (VF b)) = EE a b -/ simp only [GAV_e H, EE]
lemma SE_e (a) {b} (h : b<nP) : ip (Ev a) (Bp b)=SE a b := by
  rw [Ev_l H ip_b (Bp_r _), VF, ip_b.l (fun _ => At_r H _) (Bp_r _)]; /-> ⊢ ∑ i ∈ range n1, YY a i * ip (Vc (nT + i)) (Bp b) + ∑ i ∈ range nF, VC a i * ip (At (nC + (nP + i))) (Bp b) = SE a b -/ simp only [SV_e H _ h, SAt_e H _ h, SE]
lemma Vc_m {k} (h : k<nT) : Vc k=um k := by
  ext x; simp only [Vc, cb, vln, vst, vcf, h, if_true, um, ee, mul_sum, add_assoc, At_p]
  --> x : Space
  --> ⊢ ∑ x_1 ∈ range (en (own k)), mcf k x_1 * pm (nP + (nF + (eo (own k) + x_1))) x = ∑ i ∈ range (en (own k)), rz (own k) x * (mc k i * cl (rexp (ele (eo (own k) + i))) (pt (EX (eo (own k) + i))) x)
  refine scr fun i hI => ?_
  --> i : ℕ;  hI : i < en (own k)  ⊢ mcf k i * pm (nP + (nF + (eo (own k) + i))) x = …
  rw [rz, mul_mul_mul_comm, cl_mul (zS_p H.po _) (exp_pos _)]
  --> ⊢ … = zA (own k) * mc k i * (hk (zS (own k) + rexp (ele (eo (own k) + i))) (∑ k_1 ∈ range 3, (zX (own k) k_1 - EX (eo (own k) + i) k_1) ^ 2) * cl (zS (own k) * rexp (ele (eo (own k) + i)) / (zS (own k) + rexp (ele (eo (own k) + i)))) (pt fun k_1 => (rexp (ele (eo (own k) + i)) * zX (own k) k_1 + zS (own k) * EX (eo (own k) + i) k_1) / (zS (own k) + rexp (ele (eo (own k) + i)))) x)
  unfold pm PX; simp [PS, mcf, hI, MK, H.si.2.1 k h i hI, ms, mx]; ring
lemma VF_e (a x) : VF a x = -∑ k ∈ range nK, wc k*wk k x*Pt k a x := by
  obtain ⟨p, q, r⟩ := H.ob.2.2.1
  --> p : fo 0 = 0;  q : fo nK = nF;  r : ∀ k < nK, fo (k + 1) = fo k + fn k ∧ ∀ i < fn k, fk (fo k + i) = k
  trans ∑ i ∈ range nF, -wc (fk i)*FT i a*(wk (fk i) x*bb (fb i) x)
  --> ⊢ VF a x = ∑ i ∈ range nF, -wc (fk i) * FT i a * (wk (fk i) x * bb (fb i) x)
  · refine scr fun i h => ?_
    --> i : ℕ;  h : i < nF
    --> ⊢ VC a i * (fun i => At (nC + (nP + i))) i x = -wc (fk i) * FT i a * (wk (fk i) x * bb (fb i) x)
    rw [wk, bb, cl_mul (WS_p _) (BS_p _)]; simp only [At_p]; unfold pm PX; simp [PS, h, VC, ms, mx]; ring
  --> ⊢ ∑ i ∈ range nF, -wc (fk i) * FT i a * (wk (fk i) x * bb (fb i) x) = -∑ k ∈ range nK, wc k * wk k x * Pt k a x
  rw [part p (fun k h => (r k h).1) q]; simp only [Pt, cb, mul_sum, ← sum_neg_distrib]
  --> ⊢ ∑ z ∈ range nK, ∑ a_1 ∈ range (fn z), -wc (fk (fo z + a_1)) * FT (fo z + a_1) a * (wk (fk (fo z + a_1)) x * bb (fb (fo z + a_1)) x) = ∑ x_1 ∈ range nK, ∑ x_2 ∈ range (fn x_1), -(wc x_1 * wk x_1 x * (FT (fo x_1 + x_2) a * bb (fb (fo x_1 + x_2)) x))
  exact scr fun k h => scr fun i g => by rw [(r k h).2 i g]; /-> k : ℕ;  h : k < nK;  i : ℕ;  g : i < fn k  ⊢ -wc k * FT (fo k + i) a * (wk k x * bb (fb (fo k + i)) x) = -(wc k * wk k x * (FT (fo k + i) a * bb (fb (fo k + i)) x)) -/ ring
lemma WF_e {k} (h : k<nK) (c) : ew k (cb nP Bp c) (cb nP (Pt k) c)=bf nP nP c c (WF k) := by
  have b := wp_b (wk_r k).weight
  --> b : Bil (wp (wk k))
  rw [ew, b.bf Bp_r Bp_r, b.bf (Pt_r k) Bp_r, b.bf (Pt_r k) (Pt_r k)]
  --> ⊢ ((((wc k ^ 2 / we k - wc k) * bf nP nP c c fun i j => wp (wk k) (Bp i) (Bp j)) + 2 * (wc k - wc k ^ 2 / we k) * bf nP nP c c fun i j => wp (wk k) (Pt k i) (Bp j)) + wc k ^ 2 / we k * bf nP nP c c fun i j => wp (wk k) (Pt k i) (Pt k j)) = bf nP nP c c (WF k)
  simp only [← bf_mul, ← bf_add]; refine bf_e fun p _ q _ => ?_
  --> p : ℕ;  x✝¹ : p < nP;  q : ℕ;  x✝ : q < nP
  --> ⊢ (wc k ^ 2 / we k - wc k) * wp (wk k) (Bp p) (Bp q) + 2 * (wc k - wc k ^ 2 / we k) * wp (wk k) (Pt k p) (Bp q) + wc k ^ 2 / we k * wp (wk k) (Pt k p) (Pt k q) = WF k p q
  rw [b.symm (Pt_r _ _) (Bp_r _)]; unfold Bp
  --> ⊢ ((wc k ^ 2 / we k - wc k) * wp (wk k) (fun x => rho p * bb p x) fun x => rho q * bb q x) + 2 * (wc k - wc k ^ 2 / we k) * wp (wk k) (fun x => rho q * bb q x) (Pt k p) + … = WF k p q
  rw [b.sl (bb_r _) ((bb_r _).const_mul _), b.sm (bb_r _) (bb_r _), b.sl (bb_r _) (Pt_r _ _)]; unfold Pt
  --> ⊢ (wc k ^ 2 / we k - wc k) * (rho p * (rho q * wp (wk k) (bb p) (bb q))) + 2 * (wc k - wc k ^ 2 / we k) * (rho q * wp (wk k) (bb q) (cb (fn k) (fun i => bb (fb (fo k + i))) fun i => FT (fo k + i) p)) + wc k ^ 2 / we k * wp (wk k) (cb (fn k) (fun i => bb (fb (fo k + i))) fun i => FT (fo k + i) p) (cb (fn k) (fun i => bb (fb (fo k + i))) fun i => FT (fo k + i) q) = WF k p q
  rw [b.lr (fun _ => bb_r _) fun _ => bb_r _, b.r (fun _ => bb_r _) (bb_r _)]
  --> ⊢ … + 2 * (wc k - wc k ^ 2 / we k) * (rho q * ∑ i ∈ range (fn k), FT (fo k + i) p * wp (wk k) (bb q) (bb (fb (fo k + i)))) + wc k ^ 2 / we k * ∑ i ∈ range (fn k), FT (fo k + i) p * ∑ j ∈ range (fn k), FT (fo k + j) q * wp (wk k) (bb (fb (fo k + i))) (bb (fb (fo k + j))) = WF k p q
  simp only [W3_e, WF]; congr 2; /-> ⊢ ∑ x ∈ range (fn k), FT (fo k + x) p * ∑ x_1 ∈ range (fn k), FT (fo k + x_1) q * W3 k (fb (fo k + x)) (fb (fo k + x_1)) = ∑ i ∈ range (fn k), FT (fo k + i) p * XT q (fo k + i) -/ exact scr fun i g => by rw [XT, (H.ob.2.2.1.2.2 k h).2 i g]
lemma gq_ok (y : ℝ) (hy : 0≤y) : 1 ≤ (2*y+kap)*∑ j ∈ range nQ, qc j*exp (-qs j*y) := by
  obtain ⟨⟨p, n, s, y0, y1⟩, c, -⟩ := H.ob
  --> p : ∀ j < nQ, 0 ≤ qs j ∧ 0 ≤ qc j;  n : 0 < nQ;  s : qs 0 = 0;  y0 : ym 0 = 0
  --> y1 : 1 ≤ (2 * ym 20000 + kap) * qc 0
  --> c : ∀ i < 20000, 0 ≤ ym i ∧ 0 ≤ gq (ym i) ∧ ∀ e < 2, 1 ≤ (2 * ym (i + e) + kap) * ∑ j ∈ range nQ, qc j * (rexp (-qs j * ym i) * (1 - qs j * (ym (i + e) - ym i)))
  have k := H.ce.1.1
  --> k : 0 < kap
  rcases le_total (ym 20000) y with h|h
  --> h : ym 20000 ≤ y
  · refine y1.trans (mul_le_mul (by linarith) (le_trans (by simp [s]) (single_le_sum (fun j hj => mul_nonneg (p j (mem_range.1 hj)).2 (exp_pos _).le) (mem_range.2 n))) (p 0 n).2 (by positivity))
  --> h : y ≤ ym 20000
  obtain ⟨i, hI, a, b⟩ := exists_mesh_cell ym (by norm_num) ⟨y0.le.trans hy, h⟩
  --> i : ℕ;  hI : i < 20000;  a : ym i ≤ y;  b : y ≤ ym (i + 1)
  have c0 := (c i hI).2.2 0 (by omega); have c1 := (c i hI).2.2 1 (by omega)
  --> c0 : 1 ≤ (2 * ym (i + 0) + kap) * ∑ j ∈ range nQ, qc j * (rexp (-qs j * ym i) * (1 - qs j * (ym (i + 0) - ym i)))
  --> c1 : 1 ≤ (2 * ym (i + 1) + kap) * ∑ j ∈ range nQ, qc j * (rexp (-qs j * ym i) * (1 - qs j * (ym (i + 1) - ym i)))
  have B : 0 ≤ ∑ j ∈ range nQ, qc j*exp (-qs j*ym i)*qs j := sum_nonneg fun j hj => by obtain ⟨_, _⟩ := p j (mem_range.1 hj); /-> j : ℕ;  hj : j ∈ range nQ;  left✝ : 0 ≤ qs j;  right✝ : 0 ≤ qc j  ⊢ 0 ≤ qc j * rexp (-qs j * ym i) * qs j -/ positivity
  have e (y) : ∑ j ∈ range nQ, qc j*(exp (-qs j*ym i)*(1-qs j*(y-ym i))) = gq (ym i)-(∑ j ∈ range nQ, qc j*exp (-qs j*ym i)*qs j)*(y-ym i) := by rw [gq, sum_mul, ← sum_sub_distrib]; /-> ⊢ … = ∑ x ∈ range nQ, (qc x * rexp (-qs x * ym i) - qc x * rexp (-qs x * ym i) * qs x * (y - ym i)) -/ sc
  have l : ∑ j ∈ range nQ, qc j*(exp (-qs j*ym i)*(1-qs j*(y-ym i))) ≤ ∑ j ∈ range nQ, qc j*exp (-qs j*y) := slr fun j hj => by
    --> j : ℕ;  hj : j < nQ
    --> ⊢ qc j * (rexp (-qs j * ym i) * (1 - qs j * (y - ym i))) ≤ qc j * rexp (-qs j * y)
    refine mul_le_mul_of_nonneg_left ?_ (p j hj).2
    --> ⊢ rexp (-qs j * ym i) * (1 - qs j * (y - ym i)) ≤ rexp (-qs j * y)
    grw [one_sub_le_exp_neg]; rw [← exp_add, exp_le_exp]; /-> ⊢ -qs j * ym i + -(qs j * (y - ym i)) ≤ -qs j * y -/ linarith
  grw [← l]; rw [e] at c0 c1 ⊢; rw [add_zero] at c0
  --> c0 : 1 ≤ (2 * ym i + kap) * (gq (ym i) - (∑ j ∈ range nQ, qc j * rexp (-qs j * ym i) * qs j) * (ym i - ym i))
  --> c1 : 1 ≤ (2 * ym (i + 1) + kap) * (gq (ym i) - (∑ j ∈ range nQ, qc j * rexp (-qs j * ym i) * qs j) * (ym (i + 1) - ym i))
  --> ⊢ 1 ≤ (2 * y + kap) * (gq (ym i) - (∑ j ∈ range nQ, qc j * rexp (-qs j * ym i) * qs j) * (y - ym i))
  rcases a.eq_or_lt with rfl|a; /-> hy : 0 ≤ ym i;  h : ym i ≤ ym 20000;  a : ym i ≤ ym i;  b : ym i ≤ ym (i + 1);  l : ∑ j ∈ range nQ, qc j * (rexp (-qs j * ym i) * (1 - qs j * (ym i - ym i))) ≤ ∑ j ∈ range nQ, qc j * rexp (-qs j * ym i)  ⊢ 1 ≤ (2 * ym i + kap) * (gq (ym i) - (∑ j ∈ range nQ, qc j * rexp (-qs j * ym i) * qs j) * (ym i - ym i)) -/ exact c0
  --> a : ym i < y
  have a' := sub_pos.2 a; have b' := sub_nonneg.2 b
  --> a' : 0 < y - ym i;  b' : 0 ≤ ym (i + 1) - y
  refine le_of_mul_le_mul_left ?_ (add_pos_of_pos_of_nonneg a' b')
  --> ⊢ (y - ym i + (ym (i + 1) - y)) * 1 ≤ (y - ym i + (ym (i + 1) - y)) * ((2 * y + kap) * …)
  linear_combination (ym (i+1)-y)*c0+(y-ym i)*c1+2*(y-ym i)*(ym (i+1)-y)*((y-ym i)+(ym (i+1)-y))*B
lemma tht_p : 0<tht := by unfold tht; /-> ⊢ 0 < 0.9999 - eta -/ linarith [H.ce.1.2.2]
lemma core {u p F V : Fn} {q : ℕ → Fn} (tu : Test u) (tp : Trial p) (dp : Differentiable ℝ p) (f : Rapid F) (rq : ∀ k, Rapid (q k)) (eV : ∀ x, V x = -∑ k ∈ range nK, wc k*wk k x*q k x) :
    2*(ip F u+eta/tht*ip F p)-GF F F/tht-(eta+eta^2/tht)*L0 kap p-0.5*wp om (pd (unit 2) p) (pd (unit 2) p)-2*ip V u-∑ k ∈ range nK, ew k p (q k)-∑ j ∈ range nC, cd j*(ip (cell j) u-ip (cell j) p)^2 ≤ Ho u := by
  have t := tht_p H
  --> t : 0 < tht
  have du := tu.smooth.differentiable (by simp)
  --> du : Differentiable ℝ u
  have t1 (c : ℝ) : Trial fun x => u x+c*p x := by fun_prop
  have l {F} (f : Rapid F) (c : ℝ) : ip F (fun x => u x+c*p x)=ip F u+c*ip F p := by rw [ip_b.ar tu.trial.rapid (tp.rapid.const_mul _) f, ip_b.sm tp.rapid f]
  have A := green H.ce.1.1 t H.ob.1.1 (gq_ok H) f (t1 (eta/tht))
  --> A : (2 * ip F fun x => u x + eta / tht * p x) ≤ (tht * L0 kap fun x => u x + eta / tht * p x) + GB nQ qc qs F F / tht
  have B := cells H.ce (t1 (-1))
  --> B : ∫ (x : Space), UU x * (u x + -1 * p x) ^ 2 - (eta / 2 - 0.1 * om x) * gradSq (fun x => u x + -1 * p x) x ≤ ∑ j ∈ range nC, cd j * (ip (cell j) fun x => u x + -1 * p x) ^ 2
  rw [l f] at A; simp only [l (F := cell _) (bx_r _ _), neg_one_mul (ip _ _), ← sub_eq_add_neg] at B
  --> A : 2 * (ip F u + eta / tht * ip F p) ≤ (tht * L0 kap fun x => u x + eta / tht * p x) + GB nQ qc qs F F / tht
  --> B : … ≤ ∑ x ∈ range nC, cd x * (ip (cell x) u - ip (cell x) p) ^ 2
  have w1 : Slow UU := by unfold UU; /-> ⊢ Slow fun x => ∑ k ∈ range nK, (we k - wc k) * wk k x - eta * kap -/ fun_prop
  have w2 : Slow VG := by unfold VG; /-> ⊢ Slow fun x => ∑ k ∈ range nK, wc k * wk k x -/ fun_prop
  have w3 : Rapid V := by rw [funext eV]; /-> ⊢ Rapid fun x => -∑ k ∈ range nK, wc k * wk k x * q k x -/ fun_prop
  have g (c : ℝ) := Rapid.gradSq (t1 c)
  --> g : ∀ (c : ℝ), Rapid (gradSq fun x => u x + c * p x)
  suffices tht*L0 kap (fun x => u x+eta/tht*p x)-(eta+eta^2/tht)*L0 kap p-0.5*wp om (pd (unit 2) p) (pd (unit 2) p)-2*ip V u-∑ k ∈ range nK, ew k p (q k)-(∫ x, (UU x*(u x+ -1*p x)^2-(eta/2-0.1*om x)*gradSq (fun x => u x+ -1*p x) x)) ≤ Ho u by linarith
  have ia {f g : Fn} (a : Rapid f) (b : Rapid g) := (integral_add a.integrable b.integrable).symm
  --> ia : ∀ {f g : Space → ℝ}, Rapid f → Rapid g → (∫ (a : Space), f a) + ∫ (a : Space), g a = ∫ (a : Space), f a + g a
  have is {f g : Fn} (a : Rapid f) (b : Rapid g) := (integral_sub a.integrable b.integrable).symm
  --> is : ∀ {f g : Space → ℝ}, Rapid f → Rapid g → (∫ (a : Space), f a) - ∫ (a : Space), g a = ∫ (a : Space), f a - g a
  have iS {f : ℕ → Fn} (a : ∀ k, Rapid (f k)) := (integral_finsetSum (range nK) fun k _ => (a k).integrable).symm
  --> iS : ∀ {f : ℕ → Space → ℝ}, (∀ (k : ℕ), Rapid (f k)) → ∑ i ∈ range nK, ∫ (a : Space), f i a = ∫ (a : Space), ∑ i ∈ range nK, f i a
  simp (disch := fun_prop) only [Ho, L0, wp, ip, ew, ← integral_const_mul, ← integral_div, ia, is, iS]
  refine integral_mono (Rapid.integrable (by fun_prop)) (Rapid.integrable (by fun_prop)) fun x => ?_
  --> x : Space  ⊢ (long)
  have d (c : ℝ) (v) : pd v (fun x => u x+c*p x) x=pd v u x+c*pd v p x := by rw [pd_add (du x) ((dp x).const_mul c), pd_const_mul]
  have k : 0 ≤ ∑ k ∈ range nK, ((wc k^2/we k-wc k)*(wk k x*(p x*p x))+2*(wc k-wc k^2/we k)*(wk k x*(q k x*p x))+wc k^2/we k*(wk k x*(q k x*q k x)))+(UU x+eta*kap)*(u x-p x)^2+VG x*u x^2+V x*(2*u x) := by
    simp only [UU, sub_add_cancel, VG, eV, ← sum_neg_distrib, sum_mul, ← sum_add_distrib]
    --> ⊢ 0 ≤ ∑ x_1 ∈ range nK, ((wc x_1 ^ 2 / we x_1 - wc x_1) * (wk x_1 x * (p x * p x)) + 2 * (wc x_1 - wc x_1 ^ 2 / we x_1) * (wk x_1 x * (q x_1 x * p x)) + wc x_1 ^ 2 / we x_1 * (wk x_1 x * (q x_1 x * q x_1 x)) + (we x_1 - wc x_1) * wk x_1 x * (u x - p x) ^ 2 + wc x_1 * wk x_1 x * u x ^ 2 + -(wc x_1 * wk x_1 x * q x_1 x) * (2 * u x))
    refine sum_nonneg fun k _ => ?_
    --> k : ℕ;  x✝ : k ∈ range nK
    --> ⊢ 0 ≤ (wc k ^ 2 / we k - wc k) * (wk k x * (p x * p x)) + 2 * (wc k - wc k ^ 2 / we k) * (wk k x * (q k x * p x)) + wc k ^ 2 / we k * (wk k x * (q k x * q k x)) + (we k - wc k) * wk k x * (u x - p x) ^ 2 + wc k * wk k x * u x ^ 2 + -(wc k * wk k x * q k x) * (2 * u x)
    have : 0<we k := exp_pos _
    have : 0<wk k x := hk_pos (WS_p k) _
    refine (show 0 ≤ wk k x*(we k*(u x-p x)+wc k*(p x-q k x))^2/we k by positivity).trans_eq ?_; field_simp; /-> ⊢ (we k * (u x - p x) + wc k * (p x - q k x)) ^ 2 = wc k * (p x * (p x * (wc k - we k) + q k x * 2 * (we k - wc k)) + wc k * q k x ^ 2) + we k * (u x - p x) ^ 2 * (we k - wc k) + we k * u x ^ 2 * wc k + -(we k * u x * wc k * q k x * 2) -/ ring
  have o : 0 ≤ om x*(0.1*((pd (unit 0) u x-pd (unit 0) p x)^2+(pd (unit 1) u x-pd (unit 1) p x)^2)+(pd (unit 2) u x-6*pd (unit 2) p x)^2/60) := by unfold om; /-> ⊢ 0 ≤ rexp (-1.44 * x.ofLp 2 ^ 2) * … -/ positivity
  simp only [gradSq, d, Fin.sum_univ_three]
  rw [show (0.9999:ℝ)=tht+eta by unfold tht; ring, ← sub_nonneg]
  refine (add_nonneg k o).trans_eq ?_
  generalize Finset.sum (range nK) (_ : ℕ → ℝ) = S
  --> S : ℝ  ⊢ (long)
  field_simp; ring
lemma step2 {u} (tu : Test u) (x c : ℕ → ℝ) (hx : ∀ i<n1, ip (Vc (nT+i)) u=x (nT+i)) :
    2*∑ k ∈ range nT, x k*ip (Vc k) u+∑ i ∈ range n1, d1 i*x (nT+i)^2-1/tht*bf nD nD x x (fun i j => dv i*dv j*GGt i j)+2*bf nD nP x c ZZ-bf nP nP c c WW ≤ Ho u := by
  have ru := tu.trial.rapid
  --> ru : Rapid u
  have r1 := cb_r (n := nD) (Vc_r H) fun j => x j*dv j
  --> r1 : Rapid (cb nD Vc fun j => x j * dv j)
  have r2 := cb_r (n := nP) (Ev_r H) c
  --> r2 : Rapid (cb nP Ev c)
  have rp := cb_r (n := nP) Bp_r c
  --> rp : Rapid (cb nP Bp c)
  have tp := cb_t (n := nP) Bp_t c
  --> tp : Trial (cb nP Bp c)
  have g := GF_b H
  --> g : Bil GF
  have A := core H (V := cb nP VF c) tu tp (Differentiable.fun_sum fun i _ => (Bp_d i).const_mul _) (r1.add r2) (fun k => cb_r (n := nP) (Pt_r k) c) fun y => by
    --> y : Space  ⊢ cb nP VF c y = -∑ k ∈ range nK, wc k * wk k y * cb nP (Pt k) c y
    simp only [cb, VF_e H, ← sum_neg_distrib, mul_sum]; rw [sum_comm]; /-> ⊢ ∑ y_1 ∈ range nK, ∑ x ∈ range nP, c x * -(wc y_1 * wk y_1 y * Pt y_1 x y) = ∑ x ∈ range nK, ∑ x_1 ∈ range nP, -(wc x * wk x y * (c x_1 * Pt x x_1 y)) -/ sc
  rw [ip_b.al r1 r2 ru, ip_b.al r1 r2 rp, g.al r1 r2 (r1.add r2), g.ar r1 r2 r1, g.ar r1 r2 r2, g.symm r2 r1, g.bf (Vc_r H) (Vc_r H), g.bf (Vc_r H) (Ev_r H), g.bf (Ev_r H) (Ev_r H), ip_b.bf (Vc_r H) Bp_r, ip_b.bf (Ev_r H) Bp_r, bf_e fun j _ a h => SV_e H j h, bf_e fun j _ a h => SE_e H j h, scr fun k h => WF_e H h c] at A
  simp only [GG_e H, GE_e H, EE_e H] at A
  have e1 : ip (cb nD Vc fun j => x j*dv j) u=∑ k ∈ range nT, x k*ip (Vc k) u+∑ i ∈ range n1, d1 i*x (nT+i)^2 := by
    rw [ip_b.l (Vc_r H) ru, nD, sum_range_add]; congr 1 <;> refine scr fun i h => ?_; simp [dv, h]; simp [dv, hx i h]; /-> i : ℕ;  h : i < n1  ⊢ x (nT + i) * d1 i * x (nT + i) = d1 i * x (nT + i) ^ 2 -/ ring
  have e2 : ip (cb nP Ev c) u=bf n1 nP (fun i => x (nT+i)) c (fun i a => YY a i)+ip (cb nP VF c) u := by
    rw [ip_b.l (Ev_r H) ru, ip_b.l (VF_r H) ru, bf_t, bf, ← sum_add_distrib]; refine scr fun a _ => ?_
    --> a : ℕ;  x✝ : a < nP
    --> ⊢ c a * ip (Ev a) u = c a * ∑ j ∈ range n1, x (nT + j) * YY a j + c a * ip (VF a) u
    rw [Ev_l H ip_b ru, mul_add]; congr 2; /-> ⊢ ∑ i ∈ range n1, YY a i * ip (Vc (nT + i)) u = ∑ j ∈ range n1, x (nT + j) * YY a j -/ exact scr fun i h => by rw [hx i h, mul_comm]
  have e3 : ∑ j ∈ range nC, cd j*(ip (cell j) u-ip (cell j) (cb nP Bp c))^2=∑ i ∈ range n1, d1 i*x (nT+i)^2-2*bf n1 nP (fun i => x (nT+i)) c (fun i a => d1 i*SV (nT+i) a)+∑ i ∈ range n1, d1 i*bf nP nP c c fun a b => SV (nT+i) a*SV (nT+i) b := by
    trans ∑ i ∈ range n1, d1 i*(ip (Vc (nT+i)) u-ip (Vc (nT+i)) (cb nP Bp c))^2
    --> ⊢ … = ∑ i ∈ range n1, d1 i * (ip (Vc (nT + i)) u - ip (Vc (nT + i)) (cb nP Bp c)) ^ 2
    · rw [n1, sum_range_add, sum_eq_zero (s := range mA) fun i h => by simp [d1, mem_range.1 h], zero_add]
      --> ⊢ … = ∑ x ∈ range nC, d1 (mA + x) * (ip (Vc (nT + (mA + x))) u - ip (Vc (nT + (mA + x))) (cb nP Bp c)) ^ 2
      exact scr fun i h => by simp [d1, Vc_c h]
    --> ⊢ ∑ i ∈ range n1, d1 i * (ip (Vc (nT + i)) u - ip (Vc (nT + i)) (cb nP Bp c)) ^ 2 = …
    simp only [bf_out]; rw [bf, mul_sum, ← sum_sub_distrib, ← sum_add_distrib]; refine scr fun i h => ?_
    --> i : ℕ;  h : i < n1
    --> ⊢ … = d1 i * x (nT + i) ^ 2 - 2 * (x (nT + i) * ∑ j ∈ range nP, c j * (d1 i * SV (nT + i) j)) + d1 i * ((∑ i_1 ∈ range nP, c i_1 * SV (nT + i) i_1) * ∑ i_1 ∈ range nP, c i_1 * SV (nT + i) i_1)
    rw [hx i h, ip_b.r Bp_r (Vc_r H _), scr fun a h => congrArg (c a* ·) (SV_e H (nT+i) h)]
    --> ⊢ d1 i * (x (nT + i) - …) ^ 2 = d1 i * x (nT + i) ^ 2 - 2 * (x (nT + i) * ∑ j ∈ range nP, c j * (d1 i * SV (nT + i) j)) + d1 i * ((∑ i_1 ∈ range nP, c i_1 * SV (nT + i) i_1) * ∑ i_1 ∈ range nP, c i_1 * SV (nT + i) i_1)
    simp only [mul_left_comm (c _), ← mul_sum]; /-> ⊢ … = d1 i * x (nT + i) ^ 2 - 2 * (x (nT + i) * (d1 i * …)) + d1 i * ((∑ i_1 ∈ range nP, c i_1 * SV (nT + i) i_1) * ∑ i_1 ∈ range nP, c i_1 * SV (nT + i) i_1) -/ ring
  have e4 : bf nD nP x c (fun j a => if j<nT then 0 else YY a (j-nT)+d1 (j-nT)*SV j a)=bf n1 nP (fun i => x (nT+i)) c (fun i a => YY a i)+bf n1 nP (fun i => x (nT+i)) c (fun i a => d1 i*SV (nT+i) a) := by
    rw [← bf_add, bf, nD, sum_range_add, sum_eq_zero (s := range nT) fun i h => by simp [mem_range.1 h]]; /-> ⊢ (0 + ∑ x_1 ∈ range n1, x (nT + x_1) * ∑ j ∈ range nP, c j * if nT + x_1 < nT then 0 else YY j (nT + x_1 - nT) + d1 (nT + x_1 - nT) * SV (nT + x_1) j) = bf n1 nP (fun i => x (nT + i)) c fun i j => YY j i + d1 i * SV (nT + i) j -/ simp [bf]
  have e5 : L0 kap (cb nP Bp c)=0.5*∑ d ∈ range 3, bf nP nP c c (TD 0 d)+kap*bf nP nP c c fun a b => rho a*(rho b*BO a b) := by
    have : ip (cb nP Bp c) (cb nP Bp c)=bf nP nP c c fun a b => rho a*(rho b*BO a b) := by
      rw [ip_b.bf Bp_r Bp_r]; refine bf_e fun _ _ _ _ => ?_; unfold Bp; /-> x✝³ : ℕ;  x✝² : x✝³ < nP;  x✝¹ : ℕ;  x✝ : x✝¹ < nP  ⊢ (ip (fun x => rho x✝³ * bb x✝³ x) fun x => rho x✝¹ * bb x✝¹ x) = rho x✝³ * (rho x✝¹ * BO x✝³ x✝¹) -/ rw [ip_b.sl (bb_r _) ((bb_r _).const_mul _), ip_b.sm (bb_r _) (bb_r _), BO_e]
    simp (disch := fun_prop) only [← this, sum_range, ← TD_e le_rfl, L0, gradSq, integral_add, integral_div, integral_finsetSum, integral_const_mul]
    --> ⊢ (∑ i, ∫ (a : Space), pd (unit i) (cb nP Bp c) a ^ 2) / 2 + kap * ∫ (a : Space), cb nP Bp c a ^ 2 = 0.5 * ∑ x, wp (fun x => rexp (-0 * x.ofLp 2 ^ 2)) (pd (unit x) (cb nP Bp c)) (pd (unit x) (cb nP Bp c)) + kap * ip (cb nP Bp c) (cb nP Bp c)
    simp [wp, ip, sq]; /-> ⊢ (∑ x, ∫ (a : Space), pd (unit x) (cb nP Bp c) a * pd (unit x) (cb nP Bp c) a) / 2 = 0.5 * ∑ x, ∫ (x_1 : Space), pd (unit x) (cb nP Bp c) x_1 * pd (unit x) (cb nP Bp c) x_1 -/ ring
  have e6 : wp om _ _=bf nP nP c c (TD 1.44 2) := TD_e (b := 1.44) (by norm_num) 2 c
  --> e6 : wp om (pd (unit 2) (cb nP Bp c)) (pd (unit 2) (cb nP Bp c)) = bf nP nP c c (TD 1.44 2)
  have e7 (A) : bf nD nP (fun j => x j*dv j) c A=bf nD nP x c fun j a => dv j*A j a := by unfold bf; sn; /-> ⊢ ∑ x_1 ∈ range nD, ∑ i ∈ range nP, x x_1 * dv x_1 * (c i * A x_1 i) = ∑ x_1 ∈ range nD, ∑ i ∈ range nP, x x_1 * (c i * (dv x_1 * A x_1 i)) -/ sc
  have e8 (A) : bf nD nD (fun j => x j*dv j) (fun j => x j*dv j) A=bf nD nD x x fun i j => dv i*dv j*A i j := by unfold bf; sn; /-> ⊢ ∑ x_1 ∈ range nD, ∑ i ∈ range nD, x x_1 * dv x_1 * (x i * dv i * A x_1 i) = ∑ x_1 ∈ range nD, ∑ i ∈ range nD, x x_1 * (x i * (dv x_1 * dv i * A x_1 i)) -/ sc
  rw [e1, e2, e3, e5, e6, e7, e7, e8] at A
  unfold ZZ WW; simp only [bf_add, bf_sub, bf_mul, bf_sum, e4]
  exact le_trans (le_of_eq (by ring)) A
lemma step3 {u} (tu : Test u) (x : ℕ → ℝ) (hx : ∀ i<n1, ip (Vc (nT+i)) u=x (nT+i)) : 2*∑ k ∈ range nT, x k*ip (Vc k) u+bf nD nD x x A1 ≤ Ho u := by
  let z (a) := ∑ j ∈ range nD, x j*ZK j a
  have A := step2 H tu x (fun b => ∑ a ∈ range nP, z a*KK a b) hx
  --> A : (2 * ∑ k ∈ range nT, x k * ip (Vc k) u + ∑ i ∈ range n1, d1 i * x (nT + i) ^ 2 - 1 / tht * bf nD nD x x fun i j => dv i * dv j * GGt i j) + 2 * bf nD nP x (fun b => ∑ a ∈ range nP, z a * KK a b) ZZ - bf nP nP (fun b => ∑ a ∈ range nP, z a * KK a b) (fun b => ∑ a ∈ range nP, z a * KK a b) WW ≤ Ho u
  have B := bf_psd H.ob.2.2.2.2.2.1 z
  --> B : 0 ≤ bf nP nP z z fun a b => (if a = b then 1 else 0) - ∑ i ∈ range nP, KK a i * WK b i
  rw [bf_r _ _ KK, bf_r _ _ KK, bf_l _ _ KK] at A; simp only [bf_sub, bf_dg, WK, one_mul, sq] at B
  --> A : ((… + 2 * bf nD nP x z fun i a => ∑ j ∈ range nP, KK a j * ZZ i j) - bf nP nP z z fun a i => ∑ j ∈ range nP, KK a j * ∑ j_1 ∈ range nP, KK i j_1 * WW j j_1) ≤ Ho u
  --> B : 0 ≤ ∑ x ∈ range nP, z x * z x - bf nP nP z z fun i j => ∑ i_1 ∈ range nP, KK i i_1 * ∑ j_1 ∈ range nP, KK j j_1 * WW i_1 j_1
  have e : bf nD nP x z (fun i a => ∑ j ∈ range nP, KK a j*ZZ i j)=∑ a ∈ range nP, z a*z a := bf_t _
  have f : ∑ i ∈ range nD, (if i<nT then 0 else d1 (i-nT))*x i^2=∑ i ∈ range n1, d1 i*x (nT+i)^2 := by
    rw [nD, sum_range_add, sum_eq_zero (s := range nT) fun i h => by simp [mem_range.1 h]]; /-> ⊢ 0 + ∑ x_1 ∈ range n1, (if nT + x_1 < nT then 0 else d1 (nT + x_1 - nT)) * x (nT + x_1) ^ 2 = … -/ simp
  unfold A1; simp only [bf_add, bf_sub, bf_mul, bf_sum, bf_dg, bf_out, f]
  --> ⊢ … + ((∑ i ∈ range n1, d1 i * x (nT + i) ^ 2 - 1 / tht * bf nD nD x x fun i j => dv i * dv j * GGt i j) + ∑ x_1 ∈ range nP, (∑ i ∈ range nD, x i * ZK i x_1) * ∑ i ∈ range nD, x i * ZK i x_1) ≤ Ho u
  rw [e] at A; simp only [z] at A B; /-> A : (… + 2 * ∑ x_1 ∈ range nP, (∑ j ∈ range nD, x j * ZK j x_1) * ∑ j ∈ range nD, x j * ZK j x_1 - bf nP nP (fun a => ∑ j ∈ range nD, x j * ZK j a) (fun a => ∑ j ∈ range nD, x j * ZK j a) …) ≤ Ho u;  B : 0 ≤ ∑ x_1 ∈ range nP, (∑ j ∈ range nD, x j * ZK j x_1) * ∑ j ∈ range nD, x j * ZK j x_1 - bf nP nP (fun a => ∑ j ∈ range nD, x j * ZK j a) (fun a => ∑ j ∈ range nD, x j * ZK j a) … -/ linarith
lemma ph_o : ∀ i< mA, ∀ j< mA, ip (ph i) (ph j)=dl i j :=
  (orbitals_of_gramSchmidt (M := nP) (U := AV) (fun p _ => bb_t p) BO AC AW (fun p _ q _ => BO_e p q) (fun j _ i _ => by rw [AW]) (fun i p => by rw [AV]) H.ob.2.2.2.2.1).overlap
end W
end
end

-- Module Fi
def Fi.Facts : Prop :=
  (((0 : ℝ) < (Numerics.«b1»)) ∧ (((0 : ℝ) < (Numerics.«b2»)) ∧ (((Numerics.«b1») + (((Numerics.«b2») + ((Numerics.«nu») / (Numerics.«b2»))) / (2 : ℝ))) ≤ (1 : ℝ)))) ∧
  (Numerics.psd (Numerics.«nT») fun «i» «j» : ℕ => ((Numerics.«RR» «i» «j») - (if («i» = «j») then … (the rest restates the numerics in Lean)
section
noncomputable section
namespace W
open QM Real Finset Numerics QM.Fock
abbrev cp := cb mA ph
lemma cp_r (c) : Rapid (cp c) := cb_r ph_r _
def chi (k : ℕ) : Fn := fun x => um k x+(-1)*cp (ww k) x
lemma RR_s (k l) : RR k l=RR l k := by rw [RR, RR, max_comm, min_comm]
lemma SPa (F G : ℕ → ℕ → ℝ) : SP (fun k l => F k l+G k l)=SP F+SP G := by simp only [SP, sum_add_distrib]
lemma SPs (F G : ℕ → ℕ → ℝ) : SP (fun k l => F k l-G k l)=SP F-SP G := by simp only [SP, sum_sub_distrib]
lemma SPm (c : ℝ) (G : ℕ → ℕ → ℝ) : SP (fun k l => c*G k l)=c*SP G := by simp only [SP, mul_sum]
lemma SPe {F G : ℕ → ℕ → ℝ} (h : ∀ k l, F k l=G k l) : SP F=SP G := congrArg _ (funext₂ h)
lemma SPt (F : ℕ → ℕ → ℝ) : SP F=SP fun k l => F l k := scr fun _ _ => sum_comm
abbrev PI := (_ : ℕ) × ℕ × ℕ
def II : Finset PI := (range nZ).sigma fun z => range (zr z) ×ˢ range (zr z)
def pk (P : PI) := zo P.1+P.2.1
def pL (P : PI) := zo P.1+P.2.2
lemma SPi (F : ℕ → ℕ → ℝ) : SP F=∑ P ∈ II, F (pk P) (pL P) := by simp only [II, sum_sigma, sum_product]; /-> ⊢ SP F = ∑ x ∈ range nZ, ∑ x_1 ∈ range (zr x), ∑ y ∈ range (zr x), F (pk ⟨x, (x_1, y)⟩) (pL ⟨x, (x_1, y)⟩) -/ rfl
def SS2 (F : T4) : ℝ := SP fun k l => SP fun p q => F k l p q
variable {Ψ : Fock}
lemma P4sp (F : ℕ → ℕ → T4) : SP (fun a b => P4 mA ph Ψ (F a b))=P4 mA ph Ψ fun i j k l => SP fun a b => F a b i j k l := by
  simp only [SPi, P4, S4, sum_mul, sum_comm (s := II) (t := range mA)]
lemma P2sp (F : T4) : SP (fun a b => P2 mA ph Ψ (F a b))=P2 mA ph Ψ fun i j => SP fun a b => F a b i j := by
  simp only [SPi, P2, sum_mul, sum_comm (s := II) (t := range mA)]
lemma P4m (c : ℝ) (F : T4) : c*P4 mA ph Ψ F=P4 mA ph Ψ fun i j k l => c*F i j k l := by simp only [P4, mul_assoc, S4mul]
lemma P2m (c : ℝ) (F) : c*P2 mA ph Ψ F=P2 mA ph Ψ fun i j => c*F i j := by simp only [P2, mul_assoc, mul_sum]
lemma P4s (F G : T4) : P4 mA ph Ψ F-P4 mA ph Ψ G=P4 mA ph Ψ fun i j k l => F i j k l-G i j k l := by simp only [P4, sub_mul, S4sub]
lemma P2s (F G) : P2 mA ph Ψ F-P2 mA ph Ψ G=P2 mA ph Ψ fun i j => F i j-G i j := by simp only [P2, sub_mul, sum_sub_distrib]
lemma P2a (F G) : P2 mA ph Ψ F+P2 mA ph Ψ G=P2 mA ph Ψ fun i j => F i j+G i j := by simp only [P2, add_mul, sum_add_distrib]
def fv (k) := cp (vv k)
def fw (k) := cp (ww k)
lemma vv0 {i} (h : ¬i< mV) (k) : vv k i=0 := if_neg h
lemma SPf (a b : ℕ → ℝ) : ∑ z ∈ range nZ, (∑ i ∈ range (zr z), a (zo z+i))*(∑ i ∈ range (zr z), b (zo z+i))=SP fun k l => a k*b l := by simp only [sum_mul_sum, SP]
macro "ten" : tactic => `(tactic| (simp only [SS2, fv, fw, G2_cb ph_r, P4m, P4s, P4sp]; congr 1))
lemma T0_e : SP (fun k l => G2 Ψ (fw k) (fw l) (fv k) (fv l)-1/2*G2 Ψ (fv k) (fv l) (fv k) (fv l))=P4 mA ph Ψ T0 := by
  ten; ext i j k l; rw [T0]; split_ifs with h
  --> i j k l : ℕ;  h : k < mV ∧ l < mV
  --> ⊢ (SP fun a b => ww a i * ww b j * vv a k * vv b l - 1 / 2 * (vv a i * vv b j * vv a k * vv b l)) = (∑ z ∈ range nZ, (2 * FW i k z * FW j l z - FV i k z * FV j l z)) / 2
  · simp only [FW, FV, mul_assoc, sum_mul_sum]; simp only [SP, mul_sum, ← sum_sub_distrib, sum_div]; sc
  --> i j k l : ℕ;  h : ¬(k < mV ∧ l < mV)
  --> ⊢ (SP fun a b => ww a i * ww b j * vv a k * vv b l - 1 / 2 * (vv a i * vv b j * vv a k * vv b l)) = 0
  · simp only [not_and_or] at h; /-> h : ¬k < mV ∨ ¬l < mV -/ rcases h with h|h <;> simp [vv0 h, SP]
variable (H : HH)
include H
lemma own_e {z a} (h : z<nZ) (g : a<zr z) : own (zo z+a)=z := (H.si.1.2.2 z h).2.2 a g
lemma pa (F : ℕ → ℝ) : ∑ i ∈ range nT, F i=∑ z ∈ range nZ, ∑ a ∈ range (zr z), F (zo z+a) := part H.si.1.1 (fun z h => (H.si.1.2.2 z h).1) H.si.1.2.1 F
lemma SPl {F G : ℕ → ℕ → ℝ} (h : ∀ k<nT, ∀ l<nT, F k l=G k l) : SP F=SP G := scr fun z hz => scr fun a _ => scr fun b _ => by
  --> ⊢ F (zo z + a) (zo z + b) = G (zo z + a) (zo z + b)
  have := (H.si.1.2.2 z hz).2.1; /-> this : zo z + zr z ≤ nT -/ exact h _ (by omega) _ (by omega)
lemma SPd (F : ℕ → ℝ) : SP (fun k l => dl k l*F k)=∑ k ∈ range nT, F k := by
  rw [pa H]; /-> ⊢ (SP fun k l => dl k l * F k) = ∑ z ∈ range nZ, ∑ a ∈ range (zr z), F (zo z + a) -/ exact scr fun z _ => scr fun a h => by simp [dl, h]
lemma SPo (F : ℕ → ℕ → ℝ) : SP F=∑ l ∈ range nT, ∑ a ∈ range (zr (own l)), F (ok l+a) l := by
  rw [pa H, SPt]; /-> ⊢ (SP fun k l => F l k) = ∑ z ∈ range nZ, ∑ a ∈ range (zr z), ∑ a_1 ∈ range (zr (own (zo z + a))), F (ok (zo z + a) + a_1) (zo z + a) -/ exact scr fun z h => scr fun a g => by simp only [ok, own_e H h g]
lemma T1_e : SS2 (fun k l p q => RR k p*B1 l q*G2 Ψ (fv k) (fv l) (fv p) (fv q))=P4 mA ph Ψ T1 := by
  ten; ext i j k l; rw [T1]; split_ifs with h
  --> i j k l : ℕ;  h : i < mV ∧ j < mV ∧ k < mV ∧ l < mV
  --> ⊢ (SP fun a b => SP fun a_1 b_1 => RR a a_1 * B1 b b_1 * (vv a i * vv b j * vv a_1 k * vv b_1 l)) = ∑ z ∈ range nZ, ∑ a ∈ range (zr z), vv (zo z + a) i * ∑ b ∈ range (zr z), vv (zo z + b) j * Y1 k l b (zo z + a)
  · refine scr fun z hz => scr fun a ha => ?_; rw [mul_sum]; refine scr fun b hb => ?_
    --> z : ℕ;  hz : z < nZ;  a : ℕ;  ha : a < zr z;  b : ℕ;  hb : b < zr z
    --> ⊢ (fun a b => …) (zo z + a) (zo z + b) = vv (zo z + a) i * (vv (zo z + b) j * Y1 k l b (zo z + a))
    simp only [Y1, ok, own_e H hz ha, hb, if_true, RV, BV, sum_mul_sum, SP]; sn; /-> ⊢ ∑ x ∈ range nZ, ∑ x_1 ∈ range (zr x), ∑ x_2 ∈ range (zr x), RR (zo z + a) (zo x + x_1) * B1 (zo z + b) (zo x + x_2) * (vv (zo z + a) i * vv (zo z + b) j * vv (zo x + x_1) k * vv (zo x + x_2) l) = ∑ x ∈ range nZ, ∑ x_1 ∈ range (zr x), ∑ i_1 ∈ range (zr x), vv (zo z + a) i * (vv (zo z + b) j * (RR (zo z + a) (zo x + x_1) * vv (zo x + x_1) k * (B1 (zo z + b) (zo x + i_1) * vv (zo x + i_1) l))) -/ sc
  --> i j k l : ℕ;  h : ¬(i < mV ∧ j < mV ∧ k < mV ∧ l < mV)
  --> ⊢ (SP fun a b => SP fun a_1 b_1 => RR a a_1 * B1 b b_1 * (vv a i * vv b j * vv a_1 k * vv b_1 l)) = 0
  · simp only [not_and_or] at h; /-> h : ¬i < mV ∨ ¬j < mV ∨ ¬k < mV ∨ ¬l < mV -/ rcases h with h|h|h|h <;> simp [vv0 h, SP]
lemma T2_e : SS2 (fun k l p q => RR k p*RR l q*G2 Ψ (fv k) (fv l) (fv p) (fv q))=P4 mA ph Ψ T2 := …  -- left out, as it's much like another proof
lemma T5_e : SS2 (fun k l p q => RR k p*VV l q*G2 Ψ (fw l) (fv p) (fw q) (fv k))=P4 mA ph Ψ T5 := by
  ten; ext i j k l; rw [T5]; split_ifs with h
  --> i j k l : ℕ;  h : j < mV ∧ l < mV
  --> ⊢ (SP fun a b => SP fun a_1 b_1 => RR a a_1 * VV b b_1 * (ww b i * vv a_1 j * ww b_1 k * vv a l)) = ∑ p ∈ range nT, vT l p * Y5 j k i p
  · rw [pa H]; refine scr fun z hz => scr fun a ha => ?_; rw [Y5, vT, ok, own_e H hz ha, mul_sum]; refine scr fun b hb => ?_
    --> z : ℕ;  hz : z < nZ;  a : ℕ;  ha : a < zr z;  b : ℕ;  hb : b < zr z
    --> ⊢ (fun a b => …) (zo z + a) (zo z + b) = vv (zo z + a) l * (ww (zo z + b) i * Y4 j k b (zo z + a))
    simp only [Y4, ok, own_e H hz ha, hb, if_true, RV, VW, sum_mul_sum, SP]; sn; /-> ⊢ ∑ x ∈ range nZ, ∑ x_1 ∈ range (zr x), ∑ x_2 ∈ range (zr x), RR (zo z + a) (zo x + x_1) * VV (zo z + b) (zo x + x_2) * (ww (zo z + b) i * vv (zo x + x_1) j * ww (zo x + x_2) k * vv (zo z + a) l) = ∑ x ∈ range nZ, ∑ x_1 ∈ range (zr x), ∑ i_1 ∈ range (zr x), vv (zo z + a) l * (ww (zo z + b) i * (RR (zo z + a) (zo x + x_1) * vv (zo x + x_1) j * (VV (zo z + b) (zo x + i_1) * ww (zo x + i_1) k))) -/ sc
  --> i j k l : ℕ;  h : ¬(j < mV ∧ l < mV)
  --> ⊢ (SP fun a b => SP fun a_1 b_1 => RR a a_1 * VV b b_1 * (ww b i * vv a_1 j * ww b_1 k * vv a l)) = 0
  · simp only [not_and_or] at h; /-> h : ¬j < mV ∨ ¬l < mV -/ rcases h with h|h <;> simp [vv0 h, SP]
lemma T3_e : SS2 (fun k l p q => RR k p*VV k p*G2 Ψ (fw l) (fv q) (fv l) (fw q)-RR k p*VV k q*G2 Ψ (fw l) (fv p) (fv l) (fw q))=P4 mA ph Ψ T3 := by
  ten; ext i j k l; rw [T3]; split_ifs with h
  --> i j k l : ℕ;  h : j < mV ∧ k < mV
  --> ⊢ (SP fun a b => SP fun a_1 b_1 => RR a a_1 * VV a a_1 * (ww b i * vv b_1 j * vv b k * ww b_1 l) - RR a a_1 * VV a b_1 * (ww b i * vv a_1 j * vv b k * ww b_1 l)) = ∑ z ∈ range nZ, FW i k z * Y3 j l z
  · rw [SPt]; refine scr fun z hz => ?_; rw [FW, sum_mul]; refine scr fun b hb => ?_
    --> z : ℕ;  hz : z < nZ;  b : ℕ;  hb : b < zr z
    --> ⊢ ∑ b_1 ∈ range (zr z), (fun k_1 l_1 => SP fun a b => RR l_1 a * VV l_1 a * (ww k_1 i * vv b j * vv k_1 k * ww b l) - RR l_1 a * VV l_1 b * (ww k_1 i * vv a j * vv k_1 k * ww b l)) (zo z + b) (zo z + b_1) = ww (zo z + b) i * vv (zo z + b) k * Y3 j l z
    simp only [Y3, RVV, sum_mul (range (zr z))]; rw [sum_comm (s := range nZ), ← sum_sub_distrib, mul_sum]; refine scr fun a ha => ?_
    --> a : ℕ;  ha : a < zr z
    --> ⊢ (SP fun a_1 b_1 => RR (zo z + a) a_1 * VV (zo z + a) a_1 * (ww (zo z + b) i * vv b_1 j * vv (zo z + b) k * ww b_1 l) - RR (zo z + a) a_1 * VV (zo z + a) b_1 * (ww (zo z + b) i * vv a_1 j * vv (zo z + b) k * ww b_1 l)) = ww (zo z + b) i * vv (zo z + b) k * (∑ x ∈ range nZ, (∑ b ∈ range (zr x), RR (zo z + a) (zo x + b) * VV (zo z + a) (zo x + b)) * FW l j x - Y4 j l a (zo z + a))
    simp only [Y4, ok, own_e H hz ha, ha, if_true, RV, VW, FW, sum_mul_sum, SP, ← sum_sub_distrib]; sn; sc
  --> i j k l : ℕ;  h : ¬(j < mV ∧ k < mV)
  --> ⊢ (SP fun a b => SP fun a_1 b_1 => RR a a_1 * VV a a_1 * (ww b i * vv b_1 j * vv b k * ww b_1 l) - RR a a_1 * VV a b_1 * (ww b i * vv a_1 j * vv b k * ww b_1 l)) = 0
  · simp only [not_and_or] at h; /-> h : ¬j < mV ∨ ¬k < mV -/ rcases h with h|h <;> simp [vv0 h, SP]
lemma U1_e : SS2 (fun k l p q => CF k l p q*G1 Ψ (fw l) (fw q))=P2 mA ph Ψ U1 := by
  simp only [SS2, fw, G1_cb ph_r, P2m, P2sp]; congr 1; ext i j
  --> i j : ℕ  ⊢ (SP fun a b => SP fun a_1 b_1 => CF a b a_1 b_1 * (ww b i * ww b_1 j)) = U1 i j
  simp only [SPo H, U1, CW, CC]; refine scr fun l _ => ?_; rw [sum_comm]; sn; /-> l : ℕ;  x✝ : l < nT  ⊢ ∑ y ∈ range nT, ∑ x ∈ range (zr (own l)), ∑ a ∈ range (zr (own y)), CF (ok l + x) l (ok y + a) y * (ww l i * ww y j) = ∑ x ∈ range nT, ∑ x_1 ∈ range (zr (own l)), ∑ i_1 ∈ range (zr (own x)), ww l i * (CF (ok l + x_1) l (ok x + i_1) x * ww x j) -/ sc
lemma ip_cp (a b) : ip (cp a) (cp b)=∑ i ∈ range mA, a i*b i := by
  rw [ip_b.bf ph_r ph_r, bf_e (ph_o H)]; /-> ⊢ bf mA mA a b dl = ∑ i ∈ range mA, a i * b i -/ exact scr fun i h => by simp [dl, h]
lemma chi_r (k) : Rapid (chi k) := (um_r H.po k).add ((cp_r _).const_mul _)
lemma chi_i (k) {u} (r : Rapid u) : ip (chi k) u=ip (um k) u-ip (cp (ww k)) u := by
  unfold chi; rw [ip_b.al (um_r H.po k) ((cp_r _).const_mul _) r, ip_b.sl (cp_r _) r]; /-> ⊢ ip (um k) u + -1 * ip (cp (ww k)) u = ip (um k) u - ip (cp (ww k)) u -/ ring
lemma OV_e (j) (g : j<nT) {l} (h : l<nT) : ip (Vc j) (um l)=OV j l := by
  rw [← Vc_m H h, Vc, Vc, ip_b.lr (fun _ => At_r H _) fun _ => At_r H _, show vst l=_ from if_pos h]
  --> ⊢ ∑ i ∈ range (vln j), vcf j i * ∑ j_1 ∈ range (vln l), vcf l j_1 * ip (At (vst j + i)) (At (nC + (nP + (nF + eo (own l))) + j_1)) = OV j l
  simp only [OV, OP, ← SA_e H, show vst j=_ from if_pos g, add_assoc, At_p]
lemma SX_e {k l} (h : k<nT) (g : l<nT) : ip (chi k) (chi l)=SX k l := by
  have o {k} (h : k<nT) (c) : ip (cp c) (um k)=∑ i ∈ range mA, c i*Oa k i := by
    rw [ip_b.l ph_r (um_r H.po _)]; refine scr fun i hI => ?_
    --> i : ℕ;  hI : i < mA  ⊢ c i * ip (ph i) (um k) = c i * Oa k i
    rw [ph, ip_b.l bb_r (um_r H.po _), Oa]; congr 1; refine scr fun p hp => ?_
    --> p : ℕ;  hp : p < nP  ⊢ AV i p * ip (bb p) (um k) = AV i p * Ob1 k p
    rw [ip_c, ← Vc_m H h, Vc, ip_b.l (fun _ => At_r H _) (bb_r _), ← pm_b hp]; /-> ⊢ AV i p * ∑ i ∈ range (vln k), vcf k i * ip (At (vst k + i)) (pm p) = AV i p * Ob1 k p -/ simp only [SA_e H, Ob1]
  rw [chi_i H _ (chi_r H _), ip_c _ (chi l), ip_c _ (chi l), chi_i H _ (um_r H.po _), chi_i H _ (cp_r _), ip_c (um l), ip_c (um l), o h, o g, ip_c (cp _), ip_cp H, ← Vc_m H h, OV_e H _ h g, SX, DW]; /-> ⊢ OV k l - ∑ i ∈ range mA, ww l i * Oa k i - (∑ i ∈ range mA, ww k i * Oa l i - ∑ i ∈ range mA, ww k i * ww l i) = OV k l - ∑ i ∈ range mA, ww l i * Oa k i - ∑ i ∈ range mA, ww k i * Oa l i + ∑ i ∈ range mA, ww k i * ww l i -/ ring
lemma oneb (F : Fi.Facts) {u} (tu : Test u) (s : ℕ → ℝ) :
    bf mA mA (fun i => ip (ph i) u) (fun i => ip (ph i) u) hA+2*∑ k ∈ range nT, (s k-ip (cp (yy k)) u)*ip (chi k) u-bf nT nT s s RR ≤ Ho u := by
  have ru := tu.trial.rapid
  --> ru : Rapid u
  let l (i) := ip (ph i) u
  let y (k) := ∑ i ∈ range mA, l i*yy k i
  have e (c) : ip (cp c) u=∑ i ∈ range mA, l i*c i := by rw [ip_b.l ph_r ru]; /-> ⊢ ∑ i ∈ range mA, c i * ip (ph i) u = ∑ i ∈ range mA, l i * c i -/ simp only [l, mul_comm]
  let σ (k) := s k-y k
  let x (j) := if j<nT then σ j else ip (Vc j) u
  have A := step3 H tu x fun i _ => by simp [x]
  --> A : 2 * ∑ k ∈ range nT, x k * ip (Vc k) u + bf nD nD x x A1 ≤ Ho u
  have B := bf_psd F.2.2.1 x
  --> B : 0 ≤ bf nD nD x x fun i j => (if j < i + 1 then if i = j then A1 i j else 2 * A1 i j else 0) + A2 i j
  have e1 : bf nD nD x x (fun i j => if j < i+1 then (if i=j then A1 i j else 2*A1 i j) else 0)=bf nD nD x x A1 := by
    have S (i j) : A1 i j=A1 j i := by
      by_cases h : i=j; /-> h : i = j -/ rw [h]
      --> h : ¬i = j
      simp only [A1, h, Ne.symm h, if_false, ← GG_e H, (GF_b H).symm (Vc_r H i) (Vc_r H j), mul_comm]
    simp only [bf, mul_sum]; rw [tri (F := fun i j => x i*(x j*A1 i j)) fun i j => by rw [S]; /-> i j : ℕ  ⊢ x i * (x j * A1 j i) = x j * (x i * A1 j i) -/ ring]
    --> ⊢ ∑ x_1 ∈ range nD, ∑ i ∈ range nD, x x_1 * (x i * if i < x_1 + 1 then if x_1 = i then A1 x_1 i else 2 * A1 x_1 i else 0) = ∑ i ∈ range nD, ∑ j ∈ range (i + 1), tw i j (x i * (x j * A1 i j))
    refine scr fun i h => ?_
    --> i : ℕ;  h : i < nD
    --> ⊢ ∑ i_1 ∈ range nD, x i * (x i_1 * if i_1 < i + 1 then if i = i_1 then A1 i i_1 else 2 * A1 i i_1 else 0) = …
    rw [← sum_subset (range_subset_range.2 h) fun j _ g => by rw [if_neg (by simpa using g)]; /-> j : ℕ;  x✝ : j ∈ range nD;  g : j ∉ range i.succ  ⊢ x i * (x j * 0) = 0 -/ simp]
    --> ⊢ ∑ x_1 ∈ range i.succ, x i * (x x_1 * if x_1 < i + 1 then if i = x_1 then A1 i x_1 else 2 * A1 i x_1 else 0) = …
    exact scr fun j g => by rw [if_pos g, tw]; /-> j : ℕ;  g : j < i.succ  ⊢ x i * (x j * if i = j then A1 i j else 2 * A1 i j) = if i = j then x i * (x j * A1 i j) else 2 * (x i * (x j * A1 i j)) -/ split_ifs <;> ring
  have sp (f : ℕ → ℝ) (z : ∀ i, f (nT+(mA+i))=0) : ∑ j ∈ range nD, x j*f j=∑ k ∈ range nT, σ k*f k+∑ i ∈ range mA, l i*f (nT+i) := by
    simp only [nD, n1, sum_range_add, z, mul_zero, sum_const_zero, add_zero]
    --> ⊢ ∑ j ∈ range nT, x j * f j + ∑ x_1 ∈ range mA, x (nT + x_1) * f (nT + x_1) = …
    congr 1 <;> refine scr fun i h => ?_; simp [x, h]; /-> i : ℕ;  h : i < mA  ⊢ x (nT + i) * f (nT + i) = l i * f (nT + i) -/ simp [x, l, Vc_a h]
  have e2 : bf nD nD x x A2=bf nT nT σ σ RR+2*(bf nT mA σ l ww+bf nT mA σ l Ry)+(bf mA mA l l (fun i j => ∑ k ∈ range nT, yy k i*Ry k j)-bf mA mA l l hA) := by
    rw [← bf_add, ← bf_mul, ← bf_sub, bf, sp _ (by simp [A2])]; simp only [bf]; rw [← sum_add_distrib (s := range nT)]
    --> ⊢ ∑ k ∈ range nT, σ k * ∑ j ∈ range nD, x j * A2 k j + ∑ i ∈ range mA, l i * ∑ j ∈ range nD, x j * A2 (nT + i) j = ∑ x ∈ range nT, (σ x * ∑ j ∈ range nT, σ j * RR x j + σ x * ∑ x_1 ∈ range mA, l x_1 * (2 * (ww x x_1 + Ry x x_1))) + ∑ x ∈ range mA, l x * ∑ x_1 ∈ range mA, l x_1 * (∑ k ∈ range nT, yy k x * Ry k x_1 - hA x x_1)
    congr 1 <;> refine scr fun i h => ?_ <;> rw [sp _ (by simp [A2])]
    --> i : ℕ;  h : i < nT
    --> ⊢ σ i * (∑ k ∈ range nT, σ k * A2 i k + ∑ i_1 ∈ range mA, l i_1 * A2 i (nT + i_1)) = σ i * ∑ j ∈ range nT, σ j * RR i j + σ i * ∑ x ∈ range mA, l x * (2 * (ww i x + Ry i x))
    · rw [← mul_add]; /-> ⊢ … = σ i * (∑ j ∈ range nT, σ j * RR i j + …) -/ congr 2 <;> exact scr fun j g => by simp [A2, h, g]
    --> i : ℕ;  h : i < mA
    --> ⊢ l i * (∑ k ∈ range nT, σ k * A2 (nT + i) k + ∑ i_1 ∈ range mA, l i_1 * A2 (nT + i) (nT + i_1)) = l i * ∑ x ∈ range mA, l x * (∑ k ∈ range nT, yy k i * Ry k x - hA i x)
    · rw [sum_eq_zero fun j g => by simp [A2, mem_range.1 g], zero_add]; congr 1; /-> ⊢ ∑ i_1 ∈ range mA, l i_1 * A2 (nT + i) (nT + i_1) = ∑ x ∈ range mA, l x * (∑ k ∈ range nT, yy k i * Ry k x - hA i x) -/ exact scr fun j g => by simp [A2, h, g]
  have e3 (z) : bf nT nT z y RR=bf nT mA z l Ry := by rw [bf_r _ _ fun i k => yy k i]; unfold Ry; /-> ⊢ (bf nT mA z l fun i a => ∑ j ∈ range nT, yy j a * RR i j) = bf nT mA z l fun k i => ∑ l ∈ range nT, RR k l * yy l i -/ simp only [mul_comm]
  have e4 : bf nT mA y l Ry=_ := bf_l _ _ fun i k => yy k i
  --> e4 : bf nT mA y l Ry = bf mA mA l l fun a i => ∑ j ∈ range nT, yy j a * Ry j i
  have e5 : bf nT nT y σ RR=bf nT nT σ y RR := by rw [bf_t]; /-> ⊢ (bf nT nT σ y fun i j => RR j i) = bf nT nT σ y RR -/ exact bf_e fun _ _ _ _ => RR_s _ _
  have e6 : bf nT nT s s RR=bf nT nT σ σ RR+bf nT nT σ y RR+bf nT nT y σ RR+bf nT nT y y RR := by simp only [bf, mul_sum, ← sum_add_distrib, σ]; /-> ⊢ ∑ x ∈ range nT, ∑ i ∈ range nT, s x * (s i * RR x i) = ∑ x ∈ range nT, ∑ x_1 ∈ range nT, ((s x - y x) * ((s x_1 - y x_1) * RR x x_1) + (s x - y x) * (y x_1 * RR x x_1) + y x * ((s x_1 - y x_1) * RR x x_1) + y x * (y x_1 * RR x x_1)) -/ sc
  have e7 : ∑ k ∈ range nT, (s k-ip (cp (yy k)) u)*ip (chi k) u=∑ k ∈ range nT, x k*ip (Vc k) u-bf nT mA σ l ww := by
    rw [bf, ← sum_sub_distrib]; /-> ⊢ … = ∑ x_1 ∈ range nT, (x x_1 * ip (Vc x_1) u - σ x_1 * ∑ j ∈ range mA, l j * ww x_1 j) -/ exact scr fun k h => by simp only [chi_i H _ ru, e, x, h, if_true, Vc_m H h, σ, y]; /-> k : ℕ;  h : k < nT  ⊢ (s k - ∑ i ∈ range mA, l i * yy k i) * (ip (um k) u - ∑ i ∈ range mA, l i * ww k i) = (s k - ∑ i ∈ range mA, l i * yy k i) * ip (um k) u - (s k - ∑ i ∈ range mA, l i * yy k i) * ∑ i ∈ range mA, l i * ww k i -/ ring
  rw [bf_add, e1, e2] at B; rw [e7, e6, e5, e3, e3, e4]; change bf _ _ l l _+_-_ ≤ _; /-> B : 0 ≤ bf nD nD x x A1 + (bf nT nT σ σ RR + 2 * (bf nT mA σ l ww + bf nT mA σ l Ry) + ((bf mA mA l l fun i j => ∑ k ∈ range nT, yy k i * Ry k j) - bf mA mA l l hA))  ⊢ bf mA mA l l hA + 2 * (∑ k ∈ range nT, x k * ip (Vc k) u - bf nT mA σ l ww) - (bf nT nT σ σ RR + bf nT mA σ l Ry + bf nT mA σ l Ry + bf mA mA l l fun a i => ∑ j ∈ range nT, yy j a * Ry j i) ≤ Ho u -/ linarith
lemma sosT (F : Fi.Facts) {t} (h : t<2) (Ψ : Fock) : 0 ≤ P4 mA ph Ψ (HT t)+P2 mA ph Ψ (hT t)+CT t*inner ℝ Ψ Ψ := by
  obtain ⟨a, b, c, d, e, f⟩ := F.2.2.2.1 t h
  --> a : psd (mA * mA) fun p q => SQ t (p / mA) (p % mA) (q / mA) (q % mA)
  --> b : psd (mA * mA) fun p q => SG t (p / mA) (p % mA) (q / mA) (q % mA)
  --> c : psd (mA * mA) fun p q => SB t (p / mA) (p % mA) (q / mA) (q % mA);  d : psd mA fun p q => SM t p q
  --> e : psd (mA * mA) fun p q => DT t (p / mA) (p % mA) (q / mA) (q % mA) + DT t (p % mA) (p / mA) (q % mA) (q / mA)
  --> f : psd mA fun j l => hT t j l + SM t j l + ∑ i ∈ range mA, (2 * SQ t i j i l + 2 * SQ t j i l i - SQ t i j l i - SQ t j i i l - SG t i j i l - 3 * SB t i j i l) + ∑ i ∈ range mA, ∑ k ∈ range mA, (SG t j l i k + SG t i k j l) * Sc t i k
  exact sos (Q := SQ t) (A := SG t) (B := SB t) (D := DT t) (c := Sc t) ph_r (ph_o H) a b c d (fun _ _ _ _ => rfl) e f
lemma many (F : Fi.Facts) (n : inner ℝ Ψ Ψ=1) {ξ : ℕ → Fn} (hξ : ∀ i, Rapid (ξ i)) {L : ℕ → ℕ → ℝ} (hL : ∀ k<nT, ∀ l<nT, ∑ p ∈ range nT, L k p*L l p=RR k l) (hc : ∀ k<nT, cb nT ξ (L k)=chi k) :
    -CT 0-2*U0/b1 ≤ P2 mA ph Ψ hA+∑ p ∈ range nT, G1 Ψ (ξ p) (ξ p)-2*∑ k ∈ range nT, G1 Ψ (chi k) (cp (yy k))+SP (fun k l => G2 Ψ (um k) (um l) (um k) (um l))/2 := by
  obtain ⟨p1, p2, p3⟩ := F.1
  --> p1 : 0 < b1;  p2 : 0 < b2;  p3 : b1 + (b2 + nu / b2) / 2 ≤ 1
  have m1 {P} (h : P ∈ II) : pk P<nT ∧ pL P<nT := by
    simp only [II, mem_sigma, mem_product, mem_range] at h; have := (H.si.1.2.2 _ h.1).2.1; unfold pk pL; /-> h : P.fst < nZ ∧ P.snd.1 < zr P.fst ∧ P.snd.2 < zr P.fst;  this : zo P.fst + zr P.fst ≤ nT  ⊢ zo P.fst + P.snd.1 < nT ∧ zo P.fst + P.snd.2 < nT -/ omega
  have r1 {P Q} (h : P ∈ II) (g : Q ∈ II) := hL _ (m1 h).1 _ (m1 g).1
  --> r1 : ∀ {P Q : PI}, P ∈ II → Q ∈ II → ∑ p ∈ range nT, L (pk P) p * L (pk Q) p = RR (pk P) (pk Q)
  have r2 {P Q} (h : P ∈ II) (g : Q ∈ II) := hL _ (m1 h).2 _ (m1 g).2
  --> r2 : ∀ {P Q : PI}, P ∈ II → Q ∈ II → ∑ p ∈ range nT, L (pL P) p * L (pL Q) p = RR (pL P) (pL Q)
  have c1 {P} (h : P ∈ II) := hc _ (m1 h).1
  --> c1 : ∀ {P : PI}, P ∈ II → cb nT ξ (L (pk P)) = chi (pk P)
  have c2 {P} (h : P ∈ II) := hc _ (m1 h).2
  --> c2 : ∀ {P : PI}, P ∈ II → cb nT ξ (L (pL P)) = chi (pL P)
  have s2 {P Q} (h : P ∈ II) (g : Q ∈ II) := SX_e H (m1 h).2 (m1 g).2
  --> s2 : ∀ {P Q : PI}, P ∈ II → Q ∈ II → ip (chi (pL P)) (chi (pL Q)) = SX (pL P) (pL Q)
  have A : 0 ≤ (b2+nu/b2)*∑ p ∈ range nT, G1 Ψ (ξ p) (ξ p)+2*SP (fun k l => G2 Ψ (chi k) (chi l) (fv k) (fv l))+SS2 (fun k l p q => RR k p*SX l q*G2 Ψ (fv k) (fv l) (fv p) (fv q))/b2 := by
    refine (QQ (Ψ := Ψ) (n := nT) (ν := nu) II hξ (fun P => L (pk P)) (fun P => L (pL P)) (fun P => fv (pL P)) (fun P => fv (pk P)) p2 fun Φ => ?_).trans_eq ?_
    --> Φ : Fock
    --> ⊢ ∑ P ∈ II, ∑ Q ∈ II, ((∑ p ∈ range nT, L (pk P) p * L (pk Q) p) * ∑ p ∈ range nT, L (pL P) p * L (pL Q) p) * G2 Φ (fv (pk P)) (fv (pL P)) (fv (pk Q)) (fv (pL Q)) ≤ nu * inner ℝ Φ Φ
    · have a := sosT H F one_lt_two Φ
      --> a : 0 ≤ P4 mA ph Φ (HT 1) + P2 mA ph Φ (hT 1) + CT 1 * inner ℝ Φ Φ
      have b := T2_e H (Ψ := Φ); simp only [SS2, SPi] at b
      --> b : ∑ P ∈ II, ∑ P_1 ∈ II, RR (pk P) (pk P_1) * RR (pL P) (pL P_1) * G2 Φ (fv (pk P)) (fv (pL P)) (fv (pk P_1)) (fv (pL P_1)) = P4 mA ph Φ T2
      simp +contextual only [r1, r2]; rw [b]
      --> ⊢ P4 mA ph Φ T2 ≤ nu * inner ℝ Φ Φ
      have := mul_le_mul_of_nonneg_right F.2.2.2.2.1 (real_inner_self_nonneg (x := Φ))
      --> this : CT 1 * inner ℝ Φ Φ ≤ nu * inner ℝ Φ Φ
      have e : P4 mA ph Φ (HT 1) = -P4 mA ph Φ T2 := by simp [P4, S4, HT]
      have f : P2 mA ph Φ (hT 1)=0 := by simp [P2, hT]
      linarith
    --> ⊢ … + 2 * ∑ P ∈ II, G2 Ψ (cb nT ξ (L (pk P))) (cb nT ξ (L (pL P))) (fv (pk P)) (fv (pL P)) + (∑ P ∈ II, ∑ Q ∈ II, (∑ p ∈ range nT, L (pk P) p * L (pk Q) p) * ip (cb nT ξ (L (pL P))) (cb nT ξ (L (pL Q))) * G2 Ψ (fv (pk P)) (fv (pL P)) (fv (pk Q)) (fv (pL Q))) / b2 = ((b2 + nu / b2) * ∑ p ∈ range nT, G1 Ψ (ξ p) (ξ p) + …) + …
    simp +contextual only [r1, c1, c2, s2, SS2, SPi]
  let Y (k l) := cp fun i => dl k l*yy k i
  have B : 0 ≤ b1*∑ p ∈ range nT, G1 Ψ (ξ p) (ξ p)+2*SP (fun k l => G2 Ψ (chi k) (fw l) (fv k) (fv l)-G1 Ψ (chi k) (Y k l))+SS2 (fun k l p q => RR k p*E3 Ψ (fw l) (fv l) (fv k) (Y k l) (fw q) (fv q) (fv p) (Y p q))/b1 := by
    refine (PQ (Ψ := Ψ) (n := nT) II hξ (fun P => L (pk P)) (fun P => fw (pL P)) (fun P => fv (pL P)) (fun P => fv (pk P)) (fun P => Y (pk P) (pL P)) p1 (fun _ => cp_r _) (fun _ => cp_r _) (fun _ => cp_r _) fun _ => cp_r _).trans_eq ?_
    --> ⊢ … + 2 * ∑ P ∈ II, (G2 Ψ (cb nT ξ (L (pk P))) (fw (pL P)) (fv (pk P)) (fv (pL P)) - G1 Ψ (cb nT ξ (L (pk P))) (Y (pk P) (pL P))) + (∑ P ∈ II, ∑ Q ∈ II, (∑ p ∈ range nT, L (pk P) p * L (pk Q) p) * E3 Ψ (fw (pL P)) (fv (pL P)) (fv (pk P)) (Y (pk P) (pL P)) (fw (pL Q)) (fv (pL Q)) (fv (pk Q)) (Y (pk Q) (pL Q))) / b1 = (b1 * ∑ p ∈ range nT, G1 Ψ (ξ p) (ξ p) + …) + …
    simp +contextual only [r1, c1, SS2, SPi]
  have e1 : SP (fun k l => G1 Ψ (chi k) (Y k l))=∑ k ∈ range nT, G1 Ψ (chi k) (cp (yy k)) := by
    rw [← SPd H]; /-> ⊢ (SP fun k l => G1 Ψ (chi k) (Y k l)) = SP fun k l => dl k l * G1 Ψ (chi k) (cp (yy k)) -/ exact SPe fun k l => by simp only [Y, G1_b.r ph_r (chi_r H _), mul_sum, mul_assoc]
  have y (k c) : SP (fun p q => RR k p*ip (cp c) (Y p q))=∑ i ∈ range mA, c i*Ry k i := by
    simp only [Ry, mul_sum]; rw [sum_comm, ← SPd H]; /-> ⊢ … = SP fun k_1 l => dl k_1 l * ∑ x ∈ range mA, c x * (RR k k_1 * yy k_1 x) -/ exact SPe fun p q => by simp only [Y, ip_cp H]; sn; /-> p q : ℕ  ⊢ ∑ i ∈ range mA, RR k p * (c i * (dl p q * yy p i)) = ∑ i ∈ range mA, dl p q * (c i * (RR k p * yy p i)) -/ sc
  have u2 : SP (fun k l => 2*(VR k l*G1 Ψ (fw l) (fv k))-4*(VR k k*G1 Ψ (fw l) (fv l)))=P2 mA ph Ψ U2 := by
    simp only [fw, fv, G1_cb ph_r, P2m, P2s, P2sp]; /-> ⊢ (P2 mA ph Ψ fun i j => SP fun a b => 2 * (VR a b * (ww b i * vv a j)) - 4 * (VR a a * (ww b i * vv b j))) = P2 mA ph Ψ U2 -/ rfl
  have u0 : SP (fun k l => ∑ i ∈ range mA, dl k l*yy k i*Ry k i)=U0 := by simp only [mul_assoc, ← mul_sum]; /-> ⊢ (SP fun k l => dl k l * ∑ i ∈ range mA, yy k i * Ry k i) = U0 -/ exact SPd H _
  have e2 : 1/b1*SS2 (fun k l p q => RR k p*E3 Ψ (fw l) (fv l) (fv k) (Y k l) (fw q) (fv q) (fv p) (Y p q))+1/(2*b2)*SS2 (fun k l p q => RR k p*SX l q*G2 Ψ (fv k) (fv l) (fv p) (fv q)) = P4 mA ph Ψ T1+1/b1*(2*P4 mA ph Ψ T3-P4 mA ph Ψ T5+P2 mA ph Ψ U1+P2 mA ph Ψ U2+2*U0) := by
    rw [← T1_e H, ← T3_e H, ← T5_e H, ← U1_e H, ← u2, ← u0]
    simp only [mul_comm (VR _ _)]; simp only [VR, ← y, SS2, ← SPm, ← SPa, ← SPs]
    refine SPe fun k l => SPe fun p q => ?_
    --> k l p q : ℕ  ⊢ (long)
    have a (k l) : ip (fv k) (fv l)=VV k l := ip_cp H _ _
    have b (k l) : ip (fw k) (fw l)=DW k l := ip_cp H _ _
    simp only [E3, a, b, n, B1, CF]; simp only [fv, Y]; ring
  have C : SP (fun k l => (G2 Ψ (fw k) (fw l) (fv k) (fv l)-1/2*G2 Ψ (fv k) (fv l) (fv k) (fv l))+G2 Ψ (chi k) (fw l) (fv k) (fv l)+G2 Ψ (chi l) (fw k) (fv l) (fv k)+G2 Ψ (chi k) (chi l) (fv k) (fv l)) ≤ SP fun k l => 1/2*G2 Ψ (um k) (um l) (um k) (um l) := by
    simp only [SPi]; refine sum_le_sum fun P _ => ?_
    --> P : PI;  x✝ : P ∈ II
    --> ⊢ G2 Ψ (fw (pk P)) (fw (pL P)) (fv (pk P)) (fv (pL P)) - 1 / 2 * G2 Ψ (fv (pk P)) (fv (pL P)) (fv (pk P)) (fv (pL P)) + G2 Ψ (chi (pk P)) (fw (pL P)) (fv (pk P)) (fv (pL P)) + G2 Ψ (chi (pL P)) (fw (pk P)) (fv (pL P)) (fv (pk P)) + G2 Ψ (chi (pk P)) (chi (pL P)) (fv (pk P)) (fv (pL P)) ≤ 1 / 2 * G2 Ψ (um (pk P)) (um (pL P)) (um (pk P)) (um (pL P))
    have := pairlow (Ψ := Ψ) (x := fw (pk P)) (y := fw (pL P)) (z := fv (pk P)) (v := fv (pL P)) (chi_r H (pk P)) (chi_r H (pL P)) (cp_r _) (cp_r _)
    simp only [show ∀ k r, chi k r+fw k r=um k r by simp [chi, fw]] at this; /-> this : G2 Ψ (fw (pk P)) (fw (pL P)) (fv (pk P)) (fv (pL P)) + G2 Ψ (chi (pk P)) (fw (pL P)) (fv (pk P)) (fv (pL P)) + G2 Ψ (chi (pL P)) (fw (pk P)) (fv (pL P)) (fv (pk P)) + G2 Ψ (chi (pk P)) (chi (pL P)) (fv (pk P)) (fv (pL P)) - G2 Ψ (fv (pk P)) (fv (pL P)) (fv (pk P)) (fv (pL P)) / 2 ≤ (G2 Ψ (fun r => um (pk P) r) (fun r => um (pL P) r) (fun r => um (pk P) r) fun r => um (pL P) r) / 2 -/ linarith
  rw [SPa, SPa, SPa, T0_e, SPm, ← SPt fun k l => G2 Ψ (chi k) (fw l) (fv k) (fv l)] at C
  --> C : (((P4 mA ph Ψ T0 + SP fun k l => G2 Ψ (chi k) (fw l) (fv k) (fv l)) + SP fun k l => G2 Ψ (chi k) (fw l) (fv k) (fv l)) + SP fun k l => G2 Ψ (chi k) (chi l) (fv k) (fv l)) ≤ 1 / 2 * SP fun k l => G2 Ψ (um k) (um l) (um k) (um l)
  rw [SPs, e1] at B
  --> B : 0 ≤ … + 2 * ((SP fun k l => G2 Ψ (chi k) (fw l) (fv k) (fv l)) - ∑ k ∈ range nT, G1 Ψ (chi k) (cp (yy k))) + …
  have D := sosT H F two_pos Ψ
  --> D : 0 ≤ P4 mA ph Ψ (HT 0) + P2 mA ph Ψ (hT 0) + CT 0 * inner ℝ Ψ Ψ
  unfold HT hT at D; simp only [if_true, ← P4s, ← P4m, ← P2s, ← P2m, ← P2a, n] at D
  --> D : 0 ≤ P4 mA ph Ψ T0 - P4 mA ph Ψ T1 - 1 / b1 * (2 * P4 mA ph Ψ T3 - P4 mA ph Ψ T5) + (P2 mA ph Ψ hA - 1 / b1 * (P2 mA ph Ψ U1 + P2 mA ph Ψ U2)) + CT 0 * 1
  have K : 0 ≤ ∑ p ∈ range nT, G1 Ψ (ξ p) (ξ p) := sum_nonneg fun _ _ => sum_nonneg fun _ _ => real_inner_self_nonneg
  linear_combination A/2+B+C+D+e2+mul_le_mul_of_nonneg_right p3 K
theorem lower (F : Fi.Facts) (ψ : Config 18 → ℝ) (t : Test ψ) (p : Pauli 9 ψ) (I : Ins ψ) (n : ∫ x, ψ x^2=1) : EL ≤ SS.energy ψ := by
  have r := t.trial.rapid
  --> r : Rapid ψ
  obtain ⟨L, M, h⟩ := factor (by norm_num) RR_s F.2.1
  --> L M : ℕ → ℕ → ℝ
  --> h : ∀ i < nT, ∀ j < nT, ∑ p ∈ range nT, L i p * L j p = RR i j ∧ (∑ p ∈ range nT, L i p * M p j = if i = j then 1 else 0) ∧ ∑ p ∈ range nT, M i p * L p j = if i = j then 1 else 0
  let ξ (p) := cb nT chi (M p)
  have hξ (p) : Rapid (ξ p) := cb_r (chi_r H) _
  have A := many H F ((inner_embed p r r).trans (by simpa [sq] using n)) hξ (fun k a l b => (h k a l b).1) fun k a => by
    --> k : ℕ;  a : k < nT  ⊢ cb nT ξ (L k) = chi k
    ext x; simp only [ξ, cb, mul_sum]; rw [sum_comm]; simp only [← mul_assoc, ← sum_mul]
    --> x : Space  ⊢ ∑ x_1 ∈ range nT, (∑ i ∈ range nT, L k i * M i x_1) * chi x_1 x = chi k x
    rw [scr fun l b => congrArg (·*chi l x) (h k a l b).2.1]; /-> ⊢ ∑ i ∈ range nT, (if k = i then 1 else 0) * chi i x = chi k x -/ simp [a]
  --> A : -CT 0 - 2 * U0 / b1 ≤ P2 mA ph (embed 9 ψ) hA + ∑ p ∈ range nT, G1 (embed 9 ψ) (ξ p) (ξ p) - 2 * ∑ k ∈ range nT, G1 (embed 9 ψ) (chi k) (cp (yy k)) + (SP fun k l => G2 (embed 9 ψ) (um k) (um l) (um k) (um l)) / 2
  have O (u) (tu : Test u) : ∑ i ∈ range mA, ∑ j ∈ range mA, hA i j*(ip (ph i) u*ip (ph j) u)+∑ p ∈ range nT, ip (ξ p) u*ip (ξ p) u-2*∑ k ∈ range nT, ip (chi k) u*ip (cp (yy k)) u ≤
      (∫ x, 1*gradSq u x)/2+0.9999*kap*(∫ x, u x^2)+(∫ x, (VG x-VH x)*u x^2)-(∫ x, om x*(pd (unit 2) u x*pd (unit 2) u x))/12 := by
    let s (k) := ∑ p ∈ range nT, ip (ξ p) u*M p k
    refine le_trans (le_of_eq ?_) ((oneb H F tu s).trans ?_)
    --> ⊢ … = bf mA mA (fun i => ip (ph i) u) (fun i => ip (ph i) u) hA + 2 * ∑ k ∈ range nT, (s k - ip (cp (yy k)) u) * ip (chi k) u - bf nT nT s s RR
    · have a : ∑ k ∈ range nT, s k*ip (chi k) u=∑ p ∈ range nT, ip (ξ p) u*ip (ξ p) u := by
        simp only [s, sum_mul]; rw [sum_comm]; simp only [mul_assoc, ← mul_sum, ← ip_b.l (chi_r H) tu.trial.rapid]; /-> ⊢ ∑ x ∈ range nT, ip (ξ x) u * ip (cb nT chi (M x)) u = ∑ p ∈ range nT, ip (ξ p) u * ip (ξ p) u -/ rfl
      have b : bf nT nT s s RR=∑ p ∈ range nT, ip (ξ p) u*ip (ξ p) u := by
        rw [← bf_e fun k a l b => (h k a l b).1, bf_sum]; refine scr fun q g => ?_
        --> q : ℕ;  g : q < nT  ⊢ (bf nT nT s s fun k l => L k q * L l q) = ip (ξ q) u * ip (ξ q) u
        have : ∑ k ∈ range nT, s k*L k q=ip (ξ q) u := by
          simp only [s, sum_mul]; rw [sum_comm]; simp only [mul_assoc, ← mul_sum]
          --> ⊢ ∑ x ∈ range nT, ip (ξ x) u * ∑ i ∈ range nT, M x i * L i q = ip (ξ q) u
          rw [scr fun l b => congrArg (ip (ξ l) u* ·) (h l b q g).2.2]; /-> ⊢ (∑ i ∈ range nT, ip (ξ i) u * if i = q then 1 else 0) = ip (ξ q) u -/ simp [g]
        rw [bf_out, this]
      have c : bf mA mA (fun i => ip (ph i) u) (fun i => ip (ph i) u) hA=∑ i ∈ range mA, ∑ j ∈ range mA, hA i j*(ip (ph i) u*ip (ph j) u) := by unfold bf; sn; /-> ⊢ ∑ x ∈ range mA, ∑ i ∈ range mA, ip (ph x) u * (ip (ph i) u * hA x i) = … -/ sc
      simp only [sub_mul, sum_sub_distrib, a, b, c, mul_comm (ip (cp _) u)]; /-> ⊢ … = ∑ i ∈ range mA, ∑ j ∈ range mA, hA i j * (ip (ph i) u * ip (ph j) u) + 2 * (∑ p ∈ range nT, ip (ξ p) u * ip (ξ p) u - ∑ x ∈ range nT, ip (chi x) u * ip (cp (yy x)) u) - ∑ p ∈ range nT, ip (ξ p) u * ip (ξ p) u -/ ring
    --> ⊢ Ho u ≤ (((∫ (x : Space), 1 * gradSq u x) / 2 + 0.9999 * kap * ∫ (x : Space), u x ^ 2) + ∫ (x : Space), (VG x - VH x) * u x ^ 2) - (∫ (x : Space), om x * (pd (unit 2) u x * pd (unit 2) u x)) / 12
    have w : Slow VG := by unfold VG; fun_prop
    have a := slr fun c hc => mul_le_mul_of_nonneg_left (hardy tu (pt (CX c))) (H.po.2.1 c hc).1.le
    --> a : ∑ i ∈ range 10, eps i * ∫ (x : Space), 1 / ‖x - pt (CX i)‖ ^ 2 * u x ^ 2 ≤ ∑ i ∈ range 10, eps i * (4 * ∫ (x : Space), gradSq u x)
    rw [← sum_mul] at a
    --> a : … ≤ (∑ i ∈ range 10, eps i) * (4 * ∫ (x : Space), gradSq u x)
    have b := mul_le_mul_of_nonneg_right H.po.1.2.2.2.2 (integral_nonneg (μ := volume) (gsn u))
    --> b : (∑ c ∈ range 10, eps c) * ∫ (x : Space), gradSq u x ≤ 125e-7 * ∫ (x : Space), gradSq u x
    simp (disch := fun_prop) only [Ho, L0, VH, one_mul, sub_mul, sum_mul, mul_assoc, integral_add, integral_sub, integral_div, integral_finsetSum, integral_const_mul]
    --> ⊢ (0.9999 * ((∫ (a : Space), gradSq u a) / 2 + kap * ∫ (a : Space), u a ^ 2) + ∫ (x : Space), VG x * u x ^ 2) - … ≤ (∫ (a : Space), gradSq u a) / 2 + 0.9999 * (kap * ∫ (a : Space), u a ^ 2) + ((∫ (a : Space), VG a * u a ^ 2) - ∑ x ∈ range 10, eps x * ∫ (a : Space), 1 / ‖a - pt (CX x)‖ ^ 2 * u a ^ 2) - (∫ (x : Space), om x * (pd (unit 2) u x * pd (unit 2) u x)) / 12
    linarith
  have w : Weight fun x => VG x-VH x := by unfold VG VH; /-> ⊢ Weight fun x => ∑ k ∈ range nK, wc k * wk k x - ∑ c ∈ range 10, eps c * (1 / ‖x - pt (CX c)‖ ^ 2) -/ fun_prop
  have B := sum_le_sum (s := univ) fun (i : Fin 18) _ =>
    have o {f g : Fn} (a : Rapid f) (b : Rapid g) := (Slice.one i).lifts_overlaps r a.weight b.weight
    ((((Slice.one i).lifts_matrix (t := range mA) r (fun a _ => (ph_r a).weight) hA).add (.sum (range nT) fun p _ => o (hξ p) (hξ p))).sub ((Slice.Lifts.sum (range nT) fun k _ => o (chi_r H k) (cp_r (yy k))).const_mul 2)).le
      (((((lifts_gradSq t i (.const 1)).div_const 2).add (((Slice.one i).lifts_sq r).const_mul (0.9999*kap))).add ((Slice.one i).lifts_mean r w)).sub (((Slice.one i).lifts_pd t om_s.weight (unit 2) (unit 2)).div_const 12)) fun x => O _ ((Slice.one i).test t x)
  have g {f g : Fn} (a : Rapid f) (b : Rapid g) : ∑ i, (Slice.one i).rdm ψ f g=G1 (embed 9 ψ) f g := by
    rw [sum_by_spin 9]; simp only [G1, inner_destroy₁ _ p r a b, spinRdm₁]; /-> ⊢ ∑ s ∈ range 2, ∑ i with spin 9 i = s, (Slice.one i).rdm ψ f g = ∑ s ∈ range 2, ∑ i with spin 9 i = s, rdm₁ ψ i f g -/ simp
  simp only [sum_add_distrib, sum_sub_distrib, ← mul_sum, sum_comm (s := (univ : Finset (Fin 18))) (t := range _), g (ph_r _) (ph_r _), g (hξ _) (hξ _), g (chi_r H _) (cp_r _), n, one_mul, ← sum_div, show ∀ (i : Fin 18) x, (Slice.one i).get x=x i from fun _ _ => rfl, show ∀ i : Fin 18, (Slice.one i).embed (unit 2)=unitOf i 2 from fun _ => rfl, sum_const, card_univ, Fintype.card_fin, nsmul_eq_mul, Nat.cast_ofNat] at B
  --> B : ∑ x ∈ range mA, ∑ x_1 ∈ range mA, hA x x_1 * G1 (embed 9 ψ) (ph x) (ph x_1) + ∑ x ∈ range nT, G1 (embed 9 ψ) (ξ x) (ξ x) - 2 * ∑ x ∈ range nT, G1 (embed 9 ψ) (chi x) (cp (yy x)) ≤ ((∑ i, ∫ (x : Config 18), gradSqOf i ψ x) / 2 + 0.9999 * kap * (18 * 1) + ∑ x, ∫ (x_1 : Config 18), (VG (x_1 x) - VH (x_1 x)) * ψ x_1 ^ 2) - (∑ i, ∫ (x : Config 18), om (x i) * (pd (unitOf i 2) ψ x * pd (unitOf i 2) ψ x)) / 12
  have C := sites H.po H.si t p
  --> C : (SP fun k l => G2 (embed 9 ψ) (um k) (um l) (um k) (um l)) ≤ 2 * ∑ z ∈ range nZ, ∑ i, ∑ j < i, ∫ (x : Config 18), rz z (x i) ^ 2 * rz z (x j) ^ 2 * ψ x ^ 2
  have D := sum_le_sum (s := univ) fun i _ => wall t I i
  --> D : ∑ i, 1.2 * ∫ (x : Config 18), om (x i) * (ψ x ^ 2 / (x i).ofLp 2) ≤ ∑ i, ∫ (x : Config 18), om (x i) * (pd (unitOf i 2) ψ x * pd (unitOf i 2) ψ x)
  rw [← mul_sum] at D
  --> D : 1.2 * ∑ i, … ≤ …
  have i1 (i : Fin 18) : Integrable fun x => (VG (x i)-VH (x i))*ψ x^2 := by unfold VG VH; /-> ⊢ Integrable (fun x => (∑ k ∈ range nK, wc k * wk k (x i) - ∑ c ∈ range 10, eps c * (1 / ‖x i - pt (CX c)‖ ^ 2)) * ψ x ^ 2) volume -/ fun_prop
  have i2 (i : Fin 18) : Integrable fun x => om (x i)*(ψ x^2/x i 2) := (iz t I i).bdd_mul (c := 1) (Continuous.aestronglyMeasurable (by unfold om; fun_prop)) (.of_forall fun x => (norm_of_nonneg (exp_pos _).le).trans_le (om_le _))
  have rs (z) := (rz_r H.po z).slow
  --> rs : ∀ (z : ℕ), Slow (rz z)
  have i3 (z) (i j : Fin 18) : Integrable fun x => rz z (x i)^2*rz z (x j)^2*ψ x^2 := by have := rs z; /-> this : Slow (rz z) -/ fun_prop
  have i0 := (r.pow 2).integrable.const_mul C0
  --> i0 : Integrable (fun x => C0 * ψ x ^ 2) volume
  have j1 := integrable_finsetSum univ fun i _ => i1 i
  --> j1 : Integrable (fun a => ∑ i, (VG (a i) - VH (a i)) * ψ a ^ 2) volume
  have j2 := (integrable_finsetSum univ fun i _ => i2 i).const_mul 0.1
  --> j2 : Integrable (fun x => 0.1 * ∑ i, om (x i) * (ψ x ^ 2 / (x i).ofLp 2)) volume
  have k3 (z i) := integrable_finsetSum (Iio i) fun j _ => i3 z i j
  --> k3 : ∀ (z : ℕ) (i : Fin 18), Integrable (fun a => ∑ i_1 < i, rz z (a i) ^ 2 * rz z (a i_1) ^ 2 * ψ a ^ 2) volume
  have k4 (z) := integrable_finsetSum univ fun i _ => k3 z i
  --> k4 : ∀ (z : ℕ), Integrable (fun a => ∑ i, ∑ i_1 < i, rz z (a i) ^ 2 * rz z (a i_1) ^ 2 * ψ a ^ 2) volume
  have j3 := integrable_finsetSum (range nZ) fun z _ => k4 z
  --> j3 : Integrable (fun a => ∑ i ∈ range nZ, ∑ i_1, ∑ i_2 < i_1, rz i (a i_1) ^ 2 * rz i (a i_2) ^ 2 * ψ a ^ 2) volume
  have wm := Weight.molecule (N := 18) 9 nuclei
  --> wm : Weight (molecule 18 9 nuclei).potential
  have j4 := (wm.mul_rapid (r.pow 2)).integrable
  --> j4 : Integrable (fun x => (molecule 18 9 nuclei).potential x * ψ x ^ 2) volume
  have j5 := (img_i t I).const_mul 0.4
  --> j5 : Integrable (fun x => 0.4 * (imageEnergy nuclei x * ψ x ^ 2)) volume
  have E := integral_mono_ae (((i0.fun_add j1).sub' j2).fun_add j3) (j4.fun_add j5) (by
    --> ⊢ (fun i => C0 * ψ i ^ 2 + ∑ i_1, (VG (i i_1) - VH (i i_1)) * ψ i ^ 2 - 0.1 * ∑ i_1, om (i i_1) * (ψ i ^ 2 / (i i_1).ofLp 2) + ∑ i_1 ∈ range nZ, ∑ i_2, ∑ i_3 < i_2, rz i_1 (i i_2) ^ 2 * rz i_1 (i i_3) ^ 2 * ψ i ^ 2) ≤ᵐ[volume] fun i => (molecule 18 9 nuclei).potential i * ψ i ^ 2 + 0.4 * (imageEnergy nuclei i * ψ i ^ 2)
    filter_upwards [ae_distinct (N := 18), ae_all_iff.2 fun i : Fin 18 => ae_all_iff.2 fun c => ae_particle (volume.ae_ne (pt (CX c))) i] with x d c
    --> x : Config 18;  d : ∀ (i j : Fin 18), i ≠ j → x i ≠ x j
    --> c : ∀ (i : Fin 18) (i_1 : ℕ), x i ≠ pt (CX i_1)
    --> ⊢ C0 * ψ x ^ 2 + ∑ i, (VG (x i) - VH (x i)) * ψ x ^ 2 - 0.1 * ∑ i, om (x i) * (ψ x ^ 2 / (x i).ofLp 2) + ∑ i ∈ range nZ, ∑ i_1, ∑ i_2 < i_1, rz i (x i_1) ^ 2 * rz i (x i_2) ^ 2 * ψ x ^ 2 ≤ (molecule 18 9 nuclei).potential x * ψ x ^ 2 + 0.4 * (imageEnergy nuclei x * ψ x ^ 2)
    by_cases z : ψ x=0; simp [z]
    --> z : ¬ψ x = 0
    have a := ptw H.po (I x z) c d
    --> a : C0 + ∑ i, (VG (x i) - VH (x i)) - 0.1 * ∑ i, om (x i) / (x i).ofLp 2 + ∑ i, ∑ j < i, VB (x i) (x j) ≤ MM.potential x + 0.4 * imageEnergy nuclei x
    have b := sum_le_sum (s := univ) fun i _ => sum_le_sum (s := Iio i) fun j _ => ker H.po H.si (x i) (x j)
    --> b : ∑ i, ∑ i_1 < i, ∑ z ∈ range nZ, rz z (x i) ^ 2 * rz z (x i_1) ^ 2 ≤ ∑ i, ∑ i_1 < i, VB (x i) (x i_1)
    simp only [sum_comm (s := (_ : Finset (Fin 18))) (t := range nZ)] at b
    --> b : ∑ y ∈ range nZ, ∑ x_1, ∑ x_2 < x_1, rz y (x x_1) ^ 2 * rz y (x x_2) ^ 2 ≤ ∑ i, ∑ i_1 < i, VB (x i) (x i_1)
    simp only [← mul_div_assoc, mul_div_right_comm _ (ψ x^2), ← sum_mul]
    --> ⊢ C0 * ψ x ^ 2 + (∑ i, (VG (x i) - VH (x i))) * ψ x ^ 2 - 0.1 * ((∑ i, om (x i) / (x i).ofLp 2) * ψ x ^ 2) + (∑ i ∈ range nZ, ∑ i_1, ∑ i_2 < i_1, rz i (x i_1) ^ 2 * rz i (x i_2) ^ 2) * ψ x ^ 2 ≤ …
    linear_combination ψ x^2*(a+b))
  --> E : ∫ (x : Config 18), C0 * ψ x ^ 2 + ∑ i, (VG (x i) - VH (x i)) * ψ x ^ 2 - 0.1 * ∑ i, om (x i) * (ψ x ^ 2 / (x i).ofLp 2) + ∑ i ∈ range nZ, ∑ i_1, ∑ i_2 < i_1, rz i (x i_1) ^ 2 * rz i (x i_2) ^ 2 * ψ x ^ 2 ≤ ∫ (x : Config 18), (molecule 18 9 nuclei).potential x * ψ x ^ 2 + 0.4 * (imageEnergy nuclei x * ψ x ^ 2)
  rw [integral_add ((i0.fun_add j1).sub' j2) j3, integral_sub (i0.fun_add j1) j2, integral_add i0 j1, integral_add j4 j5] at E
  --> E : (((∫ (a : Config 18), C0 * ψ a ^ 2) + ∫ (a : Config 18), ∑ i, (VG (a i) - VH (a i)) * ψ a ^ 2) - ∫ (a : Config 18), 0.1 * ∑ i, om (a i) * (ψ a ^ 2 / (a i).ofLp 2)) + ∫ (a : Config 18), ∑ i ∈ range nZ, ∑ i_1, ∑ i_2 < i_1, rz i (a i_1) ^ 2 * rz i (a i_2) ^ 2 * ψ a ^ 2 ≤ (∫ (a : Fin 18 → Space), (molecule 18 9 nuclei).potential a * ψ a ^ 2) + ∫ (a : Fin 18 → Space), 0.4 * (imageEnergy nuclei a * ψ a ^ 2)
  simp only [integral_const_mul, n, integral_finsetSum _ fun i _ => i1 i, integral_finsetSum _ fun i _ => i2 i, integral_finsetSum _ fun z _ => k4 z, integral_finsetSum _ fun i _ => k3 _ i, integral_finsetSum _ fun j _ => i3 _ _ j] at E
  --> E : ((C0 * 1 + ∑ i, ∫ (a : Config 18), (VG (a i) - VH (a i)) * ψ a ^ 2) - 0.1 * ∑ x, ∫ (a : Config 18), om (a x) * (ψ a ^ 2 / (a x).ofLp 2)) + ∑ x ∈ range nZ, ∑ x_1, ∑ i < x_1, ∫ (a : Config 18), rz x (a x_1) ^ 2 * rz x (a i) ^ 2 * ψ a ^ 2 ≤ … + 0.4 * ∫ (a : Fin 18 → Space), imageEnergy nuclei a * ψ a ^ 2
  rw [SS_e t I, energy_eq wm t.trial, EL]; simp only [show ∀ i, MM.mass i=1 from fun _ => rfl, mul_one, ← sum_div]
  --> ⊢ C0 - 18 * 0.9999 * kap - CT 0 - 2 * U0 / b1 ≤ ((∑ i, ∫ (x : Config 18), gradSqOf i ψ x) / 2 + ∫ (x : Fin 18 → Space), (molecule 18 9 nuclei).potential x * ψ x ^ 2) + 0.4 * ∫ (x : Fin 18 → Space), imageEnergy nuclei x * ψ x ^ 2
  rw [P2] at A; /-> A : -CT 0 - 2 * U0 / b1 ≤ ∑ i ∈ range mA, ∑ j ∈ range mA, hA i j * G1 (embed 9 ψ) (ph i) (ph j) + … - … + … -/ linarith
end W
end
end

-- Module Up
def Up.Facts : Prop :=
  (∀ «i» : ℕ, «i» < (9 : ℕ) → ((0 : ℝ) < (Numerics.«UW» «i» «i»))) ∧
  True
section
noncomputable section
namespace W
open QM Real Finset Numerics Filter Topology
def stp (y : Space) : ℝ := if y 2 ≤ 0.05 then 1 else 0
@[fun_prop] lemma stp_s : Slow stp := .of_bounded (Measurable.ite (measurableSet_le (by fun_prop) measurable_const) measurable_const measurable_const) 1 fun x => by unfold stp; /-> ⊢ |if x.ofLp 2 ≤ 5e-2 then 1 else 0| ≤ 1 -/ split_ifs <;> simp
lemma stp_0 (y) : 0 ≤ stp y := by unfold stp; /-> ⊢ 0 ≤ if y.ofLp 2 ≤ 5e-2 then 1 else 0 -/ positivity
def th (x : Config 18) : ℝ := min (π/2) (32*∑ i, max (0.05-x i 2) 0)
lemma th_d {p : ℝ → ℝ} (hp : ∀ a b, |p a-p b| ≤ |a-b|) (x i k) : pd (unitOf i k) (fun x => p (th x)) x^2 ≤ if k=2 then 1024*stp (x i) else 0 := by
  have s0 := stp_0 (x i)
  --> s0 : 0 ≤ stp (x i)
  by_cases d : DifferentiableAt ℝ (fun x => p (th x)) x; swap
  --> d : ¬DifferentiableAt ℝ (fun x => p (th x)) x
  · simp [pd, fderiv_zero_of_not_differentiableAt d]; /-> ⊢ 0 ≤ if k = 2 then 1024 * stp (x i) else 0 -/ positivity
  --> d : DifferentiableAt ℝ (fun x => p (th x)) x
  have := HasDerivAt.le_of_lip' (C := if k=2 then 32*stp (x i) else 0) (d.hasFDerivAt.hasLineDerivAt (unitOf i k)) (by positivity) (by
    --> ⊢ ∀ᶠ (x_1 : ℝ) in 𝓝 0, ‖(fun x => p (th x)) (x + x_1 • unitOf i k) - (fun x => p (th x)) (x + 0 • unitOf i k)‖ ≤ (if k = 2 then 32 * stp (x i) else 0) * ‖x_1 - 0‖
    have : ∀ᶠ t in 𝓝 (0:ℝ), x i 2 ≤ 0.05 ∨ 0.05-x i 2<t := by
      by_cases c : x i 2 ≤ 0.05; simp [c]; /-> c : ¬(x i).ofLp 2 ≤ 5e-2 -/ exact (lt_mem_nhds (by linarith)).mono fun _ => .inr
    filter_upwards [this] with t ht
    --> t : ℝ;  ht : (x i).ofLp 2 ≤ 5e-2 ∨ 5e-2 - (x i).ofLp 2 < t
    --> ⊢ ‖p (th (x + t • unitOf i k)) - p (th (x + 0 • unitOf i k))‖ ≤ (if k = 2 then 32 * stp (x i) else 0) * ‖t - 0‖
    refine (hp _ _).trans ((abs_min_sub_min_le_max _ _ _ _).trans ?_)
    --> ⊢ max |π / 2 - π / 2| |32 * ∑ i_1, max (5e-2 - ((x + t • unitOf i k) i_1).ofLp 2) 0 - 32 * ∑ i_1, max (5e-2 - ((x + 0 • unitOf i k) i_1).ofLp 2) 0| ≤ …
    rw [← mul_sub, ← sum_sub_distrib, sum_eq_single i (fun j _ h => by simp only [lin2, h, if_false, sub_self]) (by simp)]
    --> ⊢ max |π / 2 - π / 2| |32 * (max (5e-2 - ((x + t • unitOf i k) i).ofLp 2) 0 - max (5e-2 - ((x + 0 • unitOf i k) i).ofLp 2) 0)| ≤ …
    simp only [lin2, if_true, stp, norm_eq_abs]; clear * - ht
    --> ⊢ max |π / 2 - π / 2| |32 * (max (5e-2 - ((x i).ofLp 2 + if k = 2 then t else 0)) 0 - max (5e-2 - ((x i).ofLp 2 + if k = 2 then 0 else 0)) 0)| ≤ (if k = 2 then 32 * if (x i).ofLp 2 ≤ 5e-2 then 1 else 0 else 0) * |t - 0|
    generalize (0.05:ℝ)=c at *
    --> c : ℝ;  ht : (x i).ofLp 2 ≤ c ∨ c - (x i).ofLp 2 < t
    --> ⊢ max |π / 2 - π / 2| |32 * (max (c - …) 0 - max (c - …) 0)| ≤ (if k = 2 then 32 * if (x i).ofLp 2 ≤ c then 1 else 0 else 0) * |t - 0|
    simp only [sub_self, abs_zero, add_zero, sub_zero, zero_mul, mul_ite, ite_mul, mul_zero, mul_one]; split_ifs with a b
    --> a : k = 2;  b : (x i).ofLp 2 ≤ c
    --> ⊢ max 0 |32 * (max (c - ((x i).ofLp 2 + t)) 0 - max (c - ((x i).ofLp 2 + 0)) 0)| ≤ 32 * |t|
    · grind
    --> a : k = 2;  b : ¬(x i).ofLp 2 ≤ c
    --> ⊢ max 0 |32 * (max (c - ((x i).ofLp 2 + t)) 0 - max (c - ((x i).ofLp 2 + 0)) 0)| ≤ 0
    · rw [max_eq_right (a := c-_) (by linarith [ht.resolve_left b]), max_eq_right (a := c-_) (by linarith)]; /-> ⊢ max 0 |32 * (0 - 0)| ≤ 0 -/ simp
    --> a : ¬k = 2  ⊢ max 0 |32 * (max (c - ((x i).ofLp 2 + 0)) 0 - max (c - ((x i).ofLp 2 + 0)) 0)| ≤ 0
    · simp)
  --> this : ‖(fderiv ℝ (fun x => p (th x)) x) (unitOf i k)‖ ≤ if k = 2 then 32 * stp (x i) else 0
  rw [← sq_abs]; refine (pow_le_pow_left₀ (abs_nonneg _) this 2).trans ?_
  --> ⊢ (if k = 2 then 32 * stp (x i) else 0) ^ 2 ≤ if k = 2 then 1024 * stp (x i) else 0
  unfold stp; /-> ⊢ (if k = 2 then 32 * if (x i).ofLp 2 ≤ 5e-2 then 1 else 0 else 0) ^ 2 ≤ if k = 2 then 1024 * if (x i).ofLp 2 ≤ 5e-2 then 1 else 0 else 0 -/ split_ifs <;> norm_num
lemma crude : AtLeast MM (-2916) := fun ψ t _ => by
  --> ⊢ -2916 * ∫ (x : Fin 18 → Space), ψ x ^ 2 ≤ MM.energy ψ
  rw [energy_eq (Weight.molecule _ _) t.trial]
  --> ⊢ … ≤ ∑ i, (∫ (x : Config 18), gradSqOf i ψ x) / (2 * (molecule 18 9 nuclei).mass i) + ∫ (x : Fin 18 → Space), (molecule 18 9 nuclei).potential x * ψ x ^ 2
  have z (a) : 0≤NZ a := by unfold NZ; /-> ⊢ 0 ≤ if a = 0 then 6 else if a = 1 then 5 else if a = 2 then 3 else if a = 3 then 3 else 1 -/ positivity
  have a : ∫ x, -∑ i, ∑ a ∈ range 5, NZ a*(1/‖x i-pt (NX a)‖*ψ x^2) ≤ ∫ x, MM.potential x*ψ x^2 := by
    have := Weight.molecule (N := 18) 9 nuclei
    --> this : Weight (molecule 18 9 nuclei).potential
    refine integral_mono (by fun_prop) (by fun_prop) fun x => ?_
    --> x : Fin 18 → Space
    --> ⊢ -∑ i, ∑ a ∈ range 5, NZ a * (1 / ‖x i - pt (NX a)‖ * ψ x ^ 2) ≤ MM.potential x * ψ x ^ 2
    simp only [← mul_assoc, ← sum_mul, mul_one_div]; rw [← neg_mul]; refine mul_le_mul_of_nonneg_right ?_ (sq_nonneg _)
    --> ⊢ -∑ i, ∑ i_1 ∈ range 5, NZ i_1 / ‖x i - pt (NX i_1)‖ ≤ MM.potential x
    simp only [molecule, coulomb, nuc_s, sum_sub_distrib, Enuc_e]
    --> ⊢ … ≤ ∑ x_1, ∑ j < x_1, 1 / ‖x x_1 - x j‖ - ∑ x_1, ∑ x_2 ∈ range 5, NZ x_2 / ‖x x_1 - pt (NX x_2)‖ + Enuc
    have : 0≤Enuc := sum_nonneg fun a _ => sum_nonneg fun b _ => by have := z a; have := z b; /-> a : ℕ;  x✝¹ : a ∈ range 5;  b : ℕ;  x✝ : b ∈ range a;  this✝ : 0 ≤ NZ a;  this : 0 ≤ NZ b  ⊢ 0 ≤ NZ a * NZ b / √(∑ k ∈ range 3, (NX a k - NX b k) ^ 2) -/ positivity
    have : 0 ≤ ∑ i, ∑ j ∈ Iio i, 1/‖x i-x j‖ := by positivity
    linarith
  simp (disch := fun_prop) only [integral_neg, integral_finsetSum, integral_const_mul] at a
  --> a : -∑ x, ∑ x_1 ∈ range 5, NZ x_1 * ∫ (a : Fin 18 → Space), 1 / ‖a x - pt (NX x_1)‖ * ψ a ^ 2 ≤ …
  have b : ∑ i : Fin 18, ∑ a ∈ range 5, NZ a*∫ x, 1/‖x i-pt (NX a)‖*ψ x^2 ≤ ∑ i, ((∫ x, gradSqOf i ψ x)/(2*MM.mass i)+162*∫ x, ψ x^2) := sum_le_sum fun i _ => by
    --> i : Fin 18;  x✝ : i ∈ univ
    --> ⊢ ∑ a ∈ range 5, NZ a * ∫ (x : Fin 18 → Space), 1 / ‖x i - pt (NX a)‖ * ψ x ^ 2 ≤ (∫ (x : Config 18), gradSqOf i ψ x) / (2 * MM.mass i) + 162 * ∫ (x : Fin 18 → Space), ψ x ^ 2
    have c (a) := coulomb_nucleus_le t i (pt (NX a)) 18
    --> c : ∀ (a : ℕ), 2 * 18 * ∫ (x : Config 18), 1 / ‖x i - pt (NX a)‖ * ψ x ^ 2 ≤ (∫ (x : Config 18), gradSqOf i ψ x) + 18 ^ 2 * ∫ (x : Config 18), ψ x ^ 2
    norm_num [sum_range_succ, NZ, molecule] at c ⊢; linarith [c 0, c 1, c 2, c 3, c 4]
  simp only [sum_add_distrib, sum_const, card_univ, Fintype.card_fin, nsmul_eq_mul, Nat.cast_ofNat] at b; /-> b : … ≤ ∑ x, (∫ (x_1 : Config 18), gradSqOf x ψ x_1) / (2 * MM.mass x) + 18 * (162 * ∫ (x : Fin 18 → Space), ψ x ^ 2) -/ linarith
abbrev MP := MM.perturb fun x => 3940*∑ i, stp (x i)
lemma cut {Φ : Config 18 → ℝ} {U : ℝ} (hU : U≤0) (t : Trial Φ) (p : Pauli 9 Φ) (e : MP.energy Φ<U*∫ x, Φ x^2) : ∃ ψ, Trial ψ ∧ Pauli 9 ψ ∧ Ins ψ ∧ MM.energy ψ<U*∫ x, ψ x^2 := by
  have tt : Tempered th := by unfold th; /-> ⊢ Tempered fun x => min (π / 2) (32 * ∑ i, max (5e-2 - (x i).ofLp 2) 0) -/ fun_prop
  have w := Weight.molecule (N := 18) 9 nuclei
  --> w : Weight (molecule 18 9 nuclei).potential
  have P (f : ℝ → ℝ) : Pauli 9 fun x => f (th x)*Φ x := fun i j a b x => by
    --> f : ℝ → ℝ;  i j : Fin 18;  a : i ≠ j;  b : ↑i < 9 ↔ ↑j < 9;  x : Fin 18 → Space
    --> ⊢ (fun x => f (th x) * Φ x) (x ∘ ⇑(Equiv.swap i j)) = -(fun x => f (th x) * Φ x) x
    simp only [p i j a b, th, Function.comp_apply, Equiv.sum_comp (Equiv.swap i j) fun i => max (0.05-x i 2) 0]; /-> ⊢ f (min (π / 2) (32 * ∑ x_1, max (5e-2 - (x x_1).ofLp 2) 0)) * -Φ x = -(f (min (π / 2) (32 * ∑ x_1, max (5e-2 - (x x_1).ofLp 2) 0)) * Φ x) -/ ring
  have tc : Tempered fun x => cos (th x) := by fun_prop
  have ts : Tempered fun x => sin (th x) := by fun_prop
  refine ⟨fun x => cos (th x)*Φ x, by fun_prop, P _, fun x h i => ?_, ?_⟩
  --> x : Config 18;  h : (fun x => cos (th x) * Φ x) x ≠ 0;  i : Fin 18  ⊢ 0 < (x i).ofLp 2
  · by_contra! c
    --> c : (x i).ofLp 2 ≤ 0  ⊢ False
    have := single_le_sum (f := fun i => max (0.05-x i 2) 0) (fun _ _ => le_max_right _ _) (mem_univ i)
    --> this : max (5e-2 - (x i).ofLp 2) 0 ≤ ∑ x_1, max (5e-2 - (x x_1).ofLp 2) 0
    have : th x=π/2 := min_eq_left (by linarith [pi_lt_d2, le_max_left (0.05-x i 2) 0])
    simp [this] at h
  --> ⊢ (MM.energy fun x => cos (th x) * Φ x) < U * ∫ (x : Fin 18 → Space), (fun x => cos (th x) * Φ x) x ^ 2
  have I := ims_energy w univ (χ := ![fun x => cos (th x), fun x => sin (th x)]) (fun a _ => by fin_cases a <;> assumption) (by simp) t
  --> I : (∑ a, (molecule 18 9 nuclei).energy fun x => ![fun x => cos (th x), fun x => sin (th x)] a x * Φ x) = ((molecule 18 9 nuclei).perturb fun x => ∑ a, kinetic (molecule 18 9 nuclei).mass (![fun x => cos (th x), fun x => sin (th x)] a) x).energy Φ
  simp only [Fin.sum_univ_two, Matrix.cons_val_zero, Matrix.cons_val_one] at I
  --> I : (((molecule 18 9 nuclei).energy fun x => cos (th x) * Φ x) + (molecule 18 9 nuclei).energy fun x => sin (th x) * Φ x) = ((molecule 18 9 nuclei).perturb fun x => kinetic (molecule 18 9 nuclei).mass (fun x => cos (th x)) x + kinetic (molecule 18 9 nuclei).mass (fun x => sin (th x)) x).energy Φ
  have k1 : Slow (kinetic MM.mass fun x => cos (th x)) := by rw [funext (kinetic_eq _ _)]; /-> ⊢ Slow fun x => ∑ i, gradSqOf i (fun x => cos (th x)) x / (2 * MM.mass i) -/ exact .sum _ fun i _ => (Slow.gradSqOf tc i).div_const _
  have k2 : Slow (kinetic MM.mass fun x => sin (th x)) := by rw [funext (kinetic_eq _ _)]; /-> ⊢ Slow fun x => ∑ i, gradSqOf i (fun x => sin (th x)) x / (2 * MM.mass i) -/ exact .sum _ fun i _ => (Slow.gradSqOf ts i).div_const _
  rw [energy_perturb w (k1.add k2).weight t] at I
  --> I : … = (molecule 18 9 nuclei).energy Φ + mean (fun x => kinetic MM.mass (fun x => cos (th x)) x + kinetic MM.mass (fun x => sin (th x)) x) Φ
  rw [energy_perturb w (by fun_prop) t] at e
  --> e : (molecule 18 9 nuclei).energy Φ + mean (fun x => 3940 * ∑ i, stp (x i)) Φ < U * ∫ (x : Config 18), Φ x ^ 2
  have C := crude.admits w ((smoothable_pauli 9).admits (by fun_prop) (P sin))
  --> C : -2916 * ∫ (x : Config 18), (sin (th x) * Φ x) ^ 2 ≤ MM.energy fun x => sin (th x) * Φ x
  have K {p : ℝ → ℝ} (hp : ∀ a b, |p a-p b| ≤ |a-b|) (x) : kinetic MM.mass (fun x => p (th x)) x ≤ 512*∑ i, stp (x i) := by
    rw [kinetic_eq, mul_sum]; refine sum_le_sum fun i _ => ?_
    --> i : Fin 18;  x✝ : i ∈ univ  ⊢ gradSqOf i (fun x => p (th x)) x / (2 * MM.mass i) ≤ 512 * stp (x i)
    have := sum_le_sum (s := univ) fun k _ => th_d hp x i k
    --> this : ∑ i_1, pd (unitOf i i_1) (fun x => p (th x)) x ^ 2 ≤ ∑ i_1, if i_1 = 2 then 1024 * stp (x i) else 0
    simp only [sum_ite_eq', mem_univ, if_true] at this; simp only [gradSqOf, molecule]; /-> this : ∑ i_1, pd (unitOf i i_1) (fun x => p (th x)) x ^ 2 ≤ 1024 * stp (x i)  ⊢ (∑ k, pd (unitOf i k) (fun x => p (th x)) x ^ 2) / (2 * 1) ≤ 512 * stp (x i) -/ linarith
  have S (x) : sin (th x)^2 ≤ ∑ i, stp (x i) := by
    by_cases! c : ∃ i, x i 2 ≤ 0.05
    --> c : ∃ i, (x i).ofLp 2 ≤ 5e-2
    · obtain ⟨i, c⟩ := c
      --> i : Fin 18;  c : (x i).ofLp 2 ≤ 5e-2
      exact (sin_sq_le_one _).trans ((if_pos c).ge.trans (single_le_sum (fun i _ => stp_0 (x i)) (mem_univ i)))
    --> c : ∀ (i : Fin 18), 5e-2 < (x i).ofLp 2
    · rw [th, sum_eq_zero fun i _ => max_eq_right (by linarith [c i]), mul_zero, min_eq_right (by positivity)]
      --> ⊢ sin 0 ^ 2 ≤ ∑ i, stp (x i)
      simpa using sum_nonneg fun i _ => stp_0 (x i)
  have i1 := ((k1.add k2).weight.mul_rapid (t.rapid.pow 2)).integrable
  --> i1 : Integrable (fun x => (kinetic MM.mass (fun x => cos (th x)) x + kinetic MM.mass (fun x => sin (th x)) x) * Φ x ^ 2) volume
  have M : ∫ x, ((kinetic MM.mass (fun x => cos (th x)) x+kinetic MM.mass (fun x => sin (th x)) x)*Φ x^2+2916*(sin (th x)*Φ x)^2) ≤ ∫ x, (3940*∑ i, stp (x i))*Φ x^2 :=
    integral_mono (i1.fun_add (by fun_prop)) (by fun_prop) fun x => by linear_combination Φ x^2*(K abs_cos_sub_cos_le x+K abs_sin_sub_sin_le x+2916*S x)
  rw [integral_add i1 (by fun_prop), integral_const_mul] at M
  --> M : (∫ (a : Fin 18 → Space), (kinetic MM.mass (fun x => cos (th x)) a + kinetic MM.mass (fun x => sin (th x)) a) * Φ a ^ 2) + 2916 * ∫ (a : Fin 18 → Space), (sin (th a) * Φ a) ^ 2 ≤ …
  have N : ∫ x, (cos (th x)*Φ x)^2 ≤ ∫ x, Φ x^2 := integral_mono (by fun_prop) (by fun_prop) fun x => by linear_combination Φ x^2*cos_sq_le_one (th x)
  simp only [mean] at I e; /-> e : (molecule 18 9 nuclei).energy Φ + ∫ (x : Fin 18 → Space), (3940 * ∑ i, stp (x i)) * Φ x ^ 2 < U * ∫ (x : Config 18), Φ x ^ 2;  I : … = (molecule 18 9 nuclei).energy Φ + ∫ (x : Fin 18 → Space), (… + …) * Φ x ^ 2 -/ linarith [mul_le_mul_of_nonpos_left N hU]
variable {s t : ℝ}
lemma cl_h (P x) : cl s P x = hk s 0*hermiteGauss (1/s) ![0,0,0] (P-x) := by
  have (p y : ℝ) : qm_gauss_derivative 0 p y=1 := by rw [qm_gauss_derivative, if_pos rfl]
  simp [cl_eq, hermiteGauss, Fin.prod_univ_three, this, norm_sub_rev]
lemma cl_coul (hs : 0<s) (P C) : ∫ x, 1/‖x-C‖*cl s P x = sf (1/√s) (‖P-C‖^2) := by
  simp only [cl_h, mul_left_comm _ (hk _ _), integral_const_mul]
  --> ⊢ hk s 0 * ∫ (a : Space), 1 / ‖a - C‖ * hermiteGauss (1 / s) ![0, 0, 0] (P - a) = sf (1 / √s) (‖P - C‖ ^ 2)
  rw [hermiteGauss_coulomb (by positivity), hermiteCoulomb_zero, sf_n, softCoulomb_eq_boys, div_pow, sq_sqrt hs.le, nsq]
  --> ⊢ hk s 0 * (2 * π / (1 / s) * ((-2 * (1 / s)) ^ 0 * boys 0 (1 / s * ((P - C).ofLp 0 ^ 2 + (P - C).ofLp 1 ^ 2 + (P - C).ofLp 2 ^ 2)))) = 2 * (1 / √s) / √π * boys 0 (1 ^ 2 / s * ((P.ofLp 0 - C.ofLp 0) ^ 2 + (P.ofLp 1 - C.ofLp 1) ^ 2 + (P.ofLp 2 - C.ofLp 2) ^ 2))
  simp [hk, sqrt_mul pi_pos.le]; /-> ⊢ (√s)⁻¹ * (√π)⁻¹ * (s⁻¹ * π⁻¹) * (2 * π * s * boys 0 (s⁻¹ * …)) = 2 * (√s)⁻¹ / √π * boys 0 (s⁻¹ * ((P.ofLp 0 - C.ofLp 0) ^ 2 + (P.ofLp 1 - C.ofLp 1) ^ 2 + (P.ofLp 2 - C.ofLp 2) ^ 2)) -/ field_simp
lemma cl_rep (hs : 0<s) (ht : 0<t) (P Q) : ∫ x, ∫ y, cl s P x*cl t Q y/‖x-y‖ = sf (1/√(s+t)) (‖P-Q‖^2) := by
  simp only [cl_h, mul_mul_mul_comm (hk _ _) (hermiteGauss _ _ _), mul_div_assoc (hk _ _*hk _ _), integral_const_mul]
  --> ⊢ hk s 0 * hk t 0 * ∫ (a : Space) (a_1 : Space), hermiteGauss (1 / s) ![0, 0, 0] (P - a) * hermiteGauss (1 / t) ![0, 0, 0] (Q - a_1) / ‖a - a_1‖ = sf (1 / √(s + t)) (‖P - Q‖ ^ 2)
  rw [hermiteGauss_repulsion (by positivity) (by positivity), show ![0,0,0]+![0,0,0]=![0,0,0] by decide, hermiteCoulomb_zero, sf_n, softCoulomb_eq_boys, div_pow, sq_sqrt (by positivity), nsq, show 1/s+1/t=(s+t)/(s*t) by field_simp; /-> ⊢ t + s = s + t -/ ring]
  rw [sqrt_div pi_pos.le, sqrt_div (add_pos hs ht).le, sqrt_mul hs.le]
  simp [hk, sqrt_mul pi_pos.le]; /-> ⊢ (√s)⁻¹ * (√π)⁻¹ * (s⁻¹ * π⁻¹) * ((√t)⁻¹ * (√π)⁻¹ * (t⁻¹ * π⁻¹)) * (2 * π ^ 2 * (√π / (√(s + t) / (√s * √t))) / (s⁻¹ * t⁻¹) * boys 0 (s⁻¹ * t⁻¹ / ((s + t) / (s * t)) * ((P.ofLp 0 - Q.ofLp 0) ^ 2 + (P.ofLp 1 - Q.ofLp 1) ^ 2 + (P.ofLp 2 - Q.ofLp 2) ^ 2))) = 2 * (√(s + t))⁻¹ / √π * boys 0 ((s + t)⁻¹ * ((P.ofLp 0 - Q.ofLp 0) ^ 2 + (P.ofLp 1 - Q.ofLp 1) ^ 2 + (P.ofLp 2 - Q.ofLp 2) ^ 2)) -/ field_simp
lemma cl_stp (hs : 0<s) (P) : ∫ x, stp x*cl s P x = Ph s (0.05-P 2)+1/2 := by
  have := integral_prod_coord fun k x => if k=2 then (Set.Iic (0.05-P 2)).indicator (h1 s) (x-P 2) else h1 s (x-P k)
  --> this : (∫ (x : Space), ∏ k, if k = 2 then (Set.Iic (5e-2 - P.ofLp 2)).indicator (h1 s) (x.ofLp k - P.ofLp 2) else h1 s (x.ofLp k - P.ofLp k)) = ∏ k, ∫ (x : ℝ), if k = 2 then (Set.Iic (5e-2 - P.ofLp 2)).indicator (h1 s) (x - P.ofLp 2) else h1 s (x - P.ofLp k)
  refine Eq.trans ?_ (this.trans ?_)
  --> ⊢ ∫ (x : Space), stp x * cl s P x = ∫ (x : Space), ∏ k, if k = 2 then (Set.Iic (5e-2 - P.ofLp 2)).indicator (h1 s) (x.ofLp k - P.ofLp 2) else h1 s (x.ofLp k - P.ofLp k)
  · congr 1; ext x; /-> x : Space  ⊢ stp x * cl s P x = … -/ simp [cl_prod hs, Fin.prod_univ_three, stp, Set.indicator]
  --> ⊢ (∏ k, ∫ (x : ℝ), if k = 2 then (Set.Iic (5e-2 - P.ofLp 2)).indicator (h1 s) (x - P.ofLp 2) else h1 s (x - P.ofLp k)) = Ph s (5e-2 - P.ofLp 2) + 1 / 2
  have i : Integrable (h1 s) := .of_integral_ne_zero (by have := h1_int hs 0; simp only [sub_zero] at this; /-> this : ∫ (x : ℝ), h1 s x = 1  ⊢ ∫ (a : ℝ), h1 s a ≠ 0 -/ simp [this])
  have a := intervalIntegral.integral_Iic_sub_Iic (a := 0) (b := 0.05-P 2) i.integrableOn i.integrableOn
  --> a : ∫ (x : ℝ) in Set.Iic (5e-2 - P.ofLp 2), h1 s x ∂volume - ∫ (x : ℝ) in Set.Iic 0, h1 s x ∂volume = ∫ (x : ℝ) in 0..5e-2 - P.ofLp 2, h1 s x
  rw [intervalIntegral.integral_eq_sub_of_hasDerivAt (fun x _ => Ph_d hs x) i.intervalIntegrable] at a
  --> a : … = Ph s (5e-2 - P.ofLp 2) - Ph s 0
  have b := intervalIntegral.integral_Iic_add_Ioi (b := 0) i.integrableOn i.integrableOn
  --> b : ∫ (x : ℝ) in Set.Iic 0, h1 s x ∂volume + ∫ (x : ℝ) in Set.Ioi 0, h1 s x ∂volume = ∫ (x : ℝ), h1 s x ∂volume
  have c := integral_comp_neg_Ioi 0 (h1 s)
  --> c : ∫ (x : ℝ) in Set.Ioi 0, h1 s (-x) = ∫ (x : ℝ) in Set.Iic (-0), h1 s x
  have d := h1_int hs 0
  --> d : ∫ (x : ℝ), h1 s (x - 0) = 1
  have e := Ph_neg (s := s) 0
  --> e : Ph s (-0) = -Ph s 0
  simp only [sub_zero, neg_zero, show ∀ x, h1 s (-x)=h1 s x by simp [h1]] at c d e
  --> c : ∫ (x : ℝ) in Set.Ioi 0, h1 s x = ∫ (x : ℝ) in Set.Iic 0, h1 s x;  d : ∫ (x : ℝ), h1 s x = 1
  --> e : Ph s 0 = -Ph s 0
  simp [Fin.prod_univ_three, h1_int hs]
  --> ⊢ ∫ (x : ℝ), (Set.Iic (5e-2 - P.ofLp 2)).indicator (h1 s) (x - P.ofLp 2) = Ph s (5e-2 - P.ofLp 2) + 2⁻¹
  rw [integral_sub_right_eq_self, integral_indicator measurableSet_Iic]; /-> ⊢ ∫ (x : ℝ) in Set.Iic (5e-2 - P.ofLp 2), h1 s x = Ph s (5e-2 - P.ofLp 2) + 2⁻¹ -/ linarith
def ub (p : ℕ) : Fn := cl (US p) (pt (UX p))
lemma US_p (p) : 0<US p := exp_pos _
lemma UPs_p (p q) : 0<UPs p q := by have := US_p p; have := US_p q; unfold UPs; /-> this✝ : 0 < US p;  this : 0 < US q  ⊢ 0 < US p * US q / (US p + US q) -/ positivity
@[fun_prop] lemma ub_t (p) : Trial (ub p) := cl_tr (US_p p) _
lemma ub_m (p q x) : ub p x*ub q x = UO p q*cl (UPs p q) (pt (UPx p q)) x := cl_mul (US_p p) (US_p q) _ _ _
def vu (y : Space) : ℝ := 3940*stp y-∑ a ∈ range 5, NZ a*(1/‖y-pt (NX a)‖)
lemma vu_w : Weight vu := by unfold vu; /-> ⊢ Weight fun y => 3940 * stp y - ∑ a ∈ range 5, NZ a * (1 / ‖y - pt (NX a)‖) -/ fun_prop
lemma UH_e (p q) : form₁ vu (ub p) (ub q) = UH p q := by
  have := cl_tr (UPs_p p q) (pt (UPx p q))
  --> this : Trial (cl (UPs p q) (pt (UPx p q)))
  have w := vu_w
  --> w : Weight vu
  rw [form₁, integral_add (by fun_prop) (by fun_prop), UH]; congr 1
  --> ⊢ ∫ (a : Space), ∑ k, pd (unit k) (ub p) a * pd (unit k) (ub q) a / 2 = (∑ d ∈ range 3, 4 / (US p * US q) * hk (US p) 0 * hk (US q) 0 * ∏ k ∈ range 3, dd3 (US p) (US q) (UX p k) (UX q k) 0 (if k = d then 1 else 0)) / 2
  · simp (disch := fun_prop) only [integral_finsetSum, integral_div]; rw [sum_range, sum_div]
    --> ⊢ ∑ x, (∫ (a : Space), pd (unit x) (ub p) a * pd (unit x) (ub q) a) / 2 = ∑ i, (… * ∏ k ∈ range 3, dd3 (US p) (US q) (UX p k) (UX q k) 0 (if k = ↑i then 1 else 0)) / 2
    refine sum_congr rfl fun d _ => ?_; congr 1
    --> d : Fin 3;  x✝ : d ∈ univ
    --> ⊢ ∫ (a : Space), pd (unit d) (ub p) a * pd (unit d) (ub q) a = … * ∏ k ∈ range 3, dd3 (US p) (US q) (UX p k) (UX q k) 0 (if k = ↑d then 1 else 0)
    simpa [ub] using dcl (US_p p) (US_p q) le_rfl (UX p) (UX q) d
  --> ⊢ ∫ (a : Space), vu a * (ub p a * ub q a) = UO p q * (3940 * (Ph (UPs p q) (5e-2 - UPx p q 2) + 1 / 2) - ∑ a ∈ range 5, NZ a * sf (1 / √(UPs p q)) (∑ k ∈ range 3, (UPx p q k - NX a k) ^ 2))
  · simp only [ub_m, mul_left_comm _ (UO _ _), integral_const_mul]
    --> ⊢ UO p q * ∫ (a : Space), vu a * cl (UPs p q) (pt (UPx p q)) a = …
    simp (disch := fun_prop) only [vu, sub_mul, sum_mul, mul_assoc, integral_sub, integral_finsetSum, integral_const_mul, cl_coul (UPs_p p q), cl_stp (UPs_p p q), npt]; /-> ⊢ UO p q * (3940 * (Ph (UPs p q) (5e-2 - (pt (UPx p q)).ofLp 2) + 1 / 2) - ∑ x ∈ range 5, NZ x * sf (1 / √(UPs p q)) (∑ k ∈ range 3, (UPx p q k - NX x k) ^ 2)) = … -/ rfl
lemma UE_e (p q r s) : ∫ y, ∫ z, (ub p*ub q) y*(ub r*ub s) z*(1/‖y-z‖) = UE p q r s := by
  rw [UE, ← npt, ← cl_rep (UPs_p _ _) (UPs_p _ _)]; simp only [← integral_const_mul, Pi.mul_apply, ub_m]
  --> ⊢ ∫ (y : Space) (z : Space), UO p q * cl (UPs p q) (pt (UPx p q)) y * (UO r s * cl (UPs r s) (pt (UPx r s)) z) * (1 / ‖y - z‖) = ∫ (a : Space) (a_1 : Space), UO p q * UO r s * (cl (UPs p q) (pt (UPx p q)) a * cl (UPs r s) (pt (UPx r s)) a_1 / ‖a - a_1‖)
  congr 1; ext; congr 1; ext; /-> x✝¹ x✝ : Space  ⊢ UO p q * cl (UPs p q) (pt (UPx p q)) x✝¹ * (UO r s * cl (UPs r s) (pt (UPx r s)) x✝) * (1 / ‖x✝¹ - x✝‖) = UO p q * UO r s * (cl (UPs p q) (pt (UPx p q)) x✝¹ * cl (UPs r s) (pt (UPx r s)) x✝ / ‖x✝¹ - x✝‖) -/ ring
lemma UE1 (p q r s) : UE p q r s=UE q p r s := by rw [← UE_e, ← UE_e, mul_comm (ub p)]
lemma UE2 (p q r s) : UE p q r s=UE r s p q := by simp only [UE, ← npt]; /-> ⊢ UO p q * UO r s * sf (1 / √(UPs p q + UPs r s)) (‖pt (UPx p q) - pt (UPx r s)‖ ^ 2) = UO r s * UO p q * sf (1 / √(UPs r s + UPs p q)) (‖pt (UPx r s) - pt (UPx p q)‖ ^ 2) -/ rw [norm_sub_rev, add_comm, mul_comm (UO p q)]
lemma UE3 (p q r s) : UE p q r s=UE p q s r := by rw [UE2, UE1, UE2]
lemma UD_c (p q) : UD p q=UD q p := scr fun _ _ => mul_comm _ _
lemma upper (H : Up.Facts) {U} (hU : U≤0) (e : EU<U) : ∃ ψ, Trial ψ ∧ Pauli 9 ψ ∧ Ins ψ ∧ MM.energy ψ<U*∫ x, ψ x^2 := by
  have o : Orbitals 9 (combine nB ub UV) := orbitals_of_gramSchmidt (fun p _ => ub_t p) UO UC UW (fun p _ q _ => by rw [UO, ← npt]; exact cl_ov (US_p p) (US_p q)) (fun j _ i _ => by rw [UW]) (fun i p => by rw [UV]) H.1
  obtain ⟨t, p, n⟩ := occupy_spec (N := 18) o o rfl
  --> t : Trial (occupy 18 9 (combine nB ub UV) (combine nB ub UV))
  --> p : Pauli 9 (occupy 18 9 (combine nB ub UV) (combine nB ub UV))
  --> n : ∫ (x : Config 18), occupy 18 9 (combine nB ub UV) (combine nB ub UV) x ^ 2 = 1
  have E := elements_form (S := MP) (c := Enuc) (v := vu) (w := fun y z => 1/‖y-z‖) (fun _ => rfl) ⟨fun x => by simp only [Particles.perturb, molecule, coulomb, nuc_s, Enuc_e, vu, sum_sub_distrib, mul_sum, mul_one_div]; ring, fun y z => by rw [norm_sub_rev], vu_w, by fun_prop⟩
  --> E : Elements (form MP) Enuc (form₁ vu) fun ρ σ => ∫ (y : Space) (z : Space), ρ y * σ z * (1 / ‖y - z‖)
  refine cut hU t p ?_
  --> ⊢ MP.energy (occupy 18 9 (combine nB ub UV) (combine nB ub UV)) < U * ∫ (x : Config 18), occupy 18 9 (combine nB ub UV) (combine nB ub UV) x ^ 2
  rw [n, mul_one, ← form_self, E.density (P := UD) (Q := UD) (fun p _ => ub_t p) o o rfl (fun _ _ => rfl) (fun _ _ => rfl)]
  --> ⊢ Enuc + ∑ p ∈ range nB, ∑ q ∈ range nB, (UD p q + UD p q) * form₁ vu (ub p) (ub q) + (∑ p ∈ range nB, ∑ q ∈ range nB, ∑ r ∈ range nB, ∑ s ∈ range nB, ((UD p q + UD p q) * (UD r s + UD r s) - UD p s * UD q r - UD p s * UD q r) * ∫ (y : Space) (z : Space), (ub p * ub q) y * (ub r * ub s) z * (1 / ‖y - z‖)) / 2 < U
  refine lt_of_eq_of_lt ?_ e
  --> ⊢ Enuc + ∑ p ∈ range nB, ∑ q ∈ range nB, (UD p q + UD p q) * form₁ vu (ub p) (ub q) + (∑ p ∈ range nB, ∑ q ∈ range nB, ∑ r ∈ range nB, ∑ s ∈ range nB, ((UD p q + UD p q) * (UD r s + UD r s) - UD p s * UD q r - UD p s * UD q r) * ∫ (y : Space) (z : Space), (ub p * ub q) y * (ub r * ub s) z * (1 / ‖y - z‖)) / 2 = EU
  simp only [UH_e, UE_e, EU]; congr 2
  --> ⊢ ∑ x ∈ range nB, ∑ x_1 ∈ range nB, ∑ x_2 ∈ range nB, ∑ x_3 ∈ range nB, ((UD x x_1 + UD x x_1) * (UD x_2 x_3 + UD x_2 x_3) - UD x x_3 * UD x_1 x_2 - UD x x_3 * UD x_1 x_2) * UE x x_1 x_2 x_3 = ∑ p ∈ range nB, ∑ r ∈ range (p + 1), tv p r (∑ q ∈ range (p + 1), ∑ s ∈ range (r + 1), tv p q (tv r s (UF p q r s)))
  have a (p q r s) : UF p q r s=UF q p r s := by rw [UF, UF, UE1, UD_c p q]; /-> ⊢ (4 * UD q p * UD r s - UD p s * UD q r - UD p r * UD q s) * UE q p r s = (4 * UD q p * UD r s - UD q s * UD p r - UD q r * UD p s) * UE q p r s -/ ring
  have b (p q r s) : UF p q r s=UF r s p q := by rw [UF, UF, UE2, UD_c p s, UD_c p r, UD_c q s, UD_c q r]; /-> ⊢ (4 * UD p q * UD r s - UD s p * UD r q - UD r p * UD s q) * UE r s p q = (4 * UD r s * UD p q - UD r q * UD s p - UD r p * UD s q) * UE r s p q -/ ring
  have ts (i j n) (f : ℕ → ℝ) : tw i j (∑ k ∈ range n, f k) = ∑ k ∈ range n, tw i j (f k) := by unfold tw; /-> ⊢ (if i = j then ∑ k ∈ range n, f k else 2 * ∑ k ∈ range n, f k) = ∑ k ∈ range n, if i = j then f k else 2 * f k -/ split_ifs <;> simp [mul_sum]
  trans ∑ p ∈ range nB, ∑ q ∈ range nB, ∑ r ∈ range nB, ∑ s ∈ range nB, UF p q r s
  --> ⊢ … = ∑ p ∈ range nB, ∑ q ∈ range nB, ∑ r ∈ range nB, ∑ s ∈ range nB, UF p q r s
  · refine scr fun p _ => scr fun q _ => ?_
    --> p : ℕ;  x✝¹ : p < nB;  q : ℕ;  x✝ : q < nB
    --> ⊢ ∑ x ∈ range nB, ∑ x_1 ∈ range nB, ((UD p q + UD p q) * (UD x x_1 + UD x x_1) - UD p x_1 * UD q x - UD p x_1 * UD q x) * UE p q x x_1 = …
    refine Eq.trans ?_ (show (∑ r ∈ range nB, ∑ s ∈ range nB, UF p q r s)+((∑ r ∈ range nB, ∑ s ∈ range nB, UD p r*UD q s*UE p q r s)-∑ s ∈ range nB, ∑ r ∈ range nB, UD p r*UD q s*UE p q s r) = _ by rw [add_eq_left, sub_eq_zero, sum_comm]; /-> ⊢ ∑ y ∈ range nB, ∑ x ∈ range nB, UD p x * UD q y * UE p q x y = … -/ exact scr fun _ _ => scr fun _ _ => by rw [UE3])
    --> ⊢ … = … + (∑ r ∈ range nB, ∑ s ∈ range nB, UD p r * UD q s * UE p q r s - ∑ s ∈ range nB, ∑ r ∈ range nB, UD p r * UD q s * UE p q s r)
    simp only [← sum_sub_distrib, ← sum_add_distrib, UF]; /-> ⊢ … = ∑ x ∈ range nB, ∑ x_1 ∈ range nB, ((4 * UD p q * UD x x_1 - UD p x_1 * UD q x - UD p x * UD q x_1) * UE p q x x_1 + (UD p x * UD q x_1 * UE p q x x_1 - UD p x_1 * UD q x * UE p q x x_1)) -/ sc
  --> ⊢ ∑ p ∈ range nB, ∑ q ∈ range nB, ∑ r ∈ range nB, ∑ s ∈ range nB, UF p q r s = …
  rw [tri fun p q => by simp only [a p q], show tv=tw from rfl]
  --> ⊢ ∑ i ∈ range nB, ∑ j ∈ range (i + 1), tw i j (∑ r ∈ range nB, ∑ s ∈ range nB, UF i j r s) = ∑ p ∈ range nB, ∑ r ∈ range (p + 1), tw p r (∑ q ∈ range (p + 1), ∑ s ∈ range (r + 1), tw p q (tw r s (UF p q r s)))
  refine Eq.trans (scr fun p _ => ?_) (tri (fun p r => ?_) nB)
  --> p : ℕ;  x✝ : p < nB
  --> ⊢ ∑ j ∈ range (p + 1), tw p j (∑ r ∈ range nB, ∑ s ∈ range nB, UF p j r s) = ∑ j ∈ range nB, ∑ q ∈ range (p + 1), ∑ s ∈ range (j + 1), tw p q (tw j s (UF p q j s))
  · rw [sum_comm]; refine scr fun q _ => ?_
    --> q : ℕ;  x✝ : q < p + 1
    --> ⊢ tw p q (∑ r ∈ range nB, ∑ s ∈ range nB, UF p q r s) = ∑ x ∈ range nB, ∑ s ∈ range (x + 1), tw p q (tw x s (UF p q x s))
    rw [tri fun r s => by rw [b, a, b]]; /-> ⊢ tw p q (∑ i ∈ range nB, ∑ j ∈ range (i + 1), tw i j (UF p q i j)) = … -/ simp only [ts]
  --> p r : ℕ
  --> ⊢ ∑ q ∈ range (p + 1), … = ∑ q ∈ range (r + 1), ∑ s ∈ range (p + 1), tw r q (tw p s (UF r q p s))
  · rw [sum_comm]; refine scr fun _ _ => scr fun _ _ => ?_; rw [b]; unfold tw; /-> x✝² : x✝³ < r + 1;  x✝ : x✝¹ < p + 1  ⊢ (if p = x✝¹ then if r = x✝³ then UF r x✝³ p x✝¹ else 2 * UF r x✝³ p x✝¹ else 2 * if r = x✝³ then UF r x✝³ p x✝¹ else 2 * UF r x✝³ p x✝¹) = if r = x✝³ then if p = x✝¹ then UF r x✝³ p x✝¹ else 2 * UF r x✝³ p x✝¹ else 2 * if p = x✝¹ then UF r x✝³ p x✝¹ else 2 * UF r x✝³ p x✝¹ -/ split_ifs <;> rfl
end W
end
end

-- Module Bd
def Bd.Facts : Prop :=
  ((-(82.5932 : ℝ)) ≤ (Numerics.«EL»)) ∧
  ((Numerics.«EU») < (-(77.96095 : ℝ))) ∧
  True
section

end

-- Module Main
theorem Facts.Ce (h : _root_.Facts) : Ce.Facts :=
  ⟨h.1, h.2.1, h.2.2.1, h.2.2.2.1, h.2.2.2.2.1, h.2.2.2.2.2.1, h.2.2.2.2.2.2.1, trivial⟩
theorem Facts.Po (h : _root_.Facts) : Po.Facts := …  -- left out, as it's much like another proof
theorem Facts.Si (h : _root_.Facts) : Si.Facts := …  -- left out, as it's much like another proof
theorem Facts.Ob (h : _root_.Facts) : Ob.Facts :=
  ⟨h.2.2.2.2.2.2.2.2.2.2.2.2.2.2.2.2.2.2.1, h.2.2.2.2.2.2.2.2.2.2.2.2.2.2.2.2.2.2.2.1, h.2.2.2.2.2.2.2.2.2.2.2.2.2.2.2.2.2.2.2.2.1, h.2.2.2.2.2.2.2.2.2.2.2.2.2.2.2.2.2.2.2.2.2.1, h.2.2.2.2.2.2.2.2.2.2.2.2.2.2.2.2.2.2.2.2.2.2.1, h.2.2.2.2.2.2.2.2.2.2.2.2.2.2.2.2.2.2.2.2.2.2.2.1, trivial⟩
theorem Facts.Fi (h : _root_.Facts) : Fi.Facts := …  -- left out, as it's much like another proof
theorem Facts.Up (h : _root_.Facts) : Up.Facts :=
  ⟨h.2.2.2.2.2.2.2.2.2.2.2.2.2.2.2.2.2.2.2.2.2.2.2.2.2.2.2.2.2.1, trivial⟩
theorem Facts.Bd (h : _root_.Facts) : Bd.Facts :=
  ⟨h.2.2.2.2.2.2.2.2.2.2.2.2.2.2.2.2.2.2.2.2.2.2.2.2.2.2.2.2.2.2.1, h.2.2.2.2.2.2.2.2.2.2.2.2.2.2.2.2.2.2.2.2.2.2.2.2.2.2.2.2.2.2.2.1, trivial⟩
section
theorem main : Facts → Claim (-82.5932) ∧ ¬Claim (-77.96095) := fun h =>
  W.fin (fun ψ t p i n => h.Bd.1.trans (W.lower ⟨h.Ce, h.Po, h.Si, h.Ob⟩ h.Fi ψ t p i n)) (W.upper h.Up (by norm_num) h.Bd.2.1)
end
```
